# Energy of the icosahedral cluster Ar₁₃: bounds proved in Lean

## Problem

I want rigorous lower and upper bounds on the ground-state energy of the icosahedral cluster Ar₁₃, in hartree. It has 234 electrons, whose total spin is free. The Hamiltonian is the nonrelativistic Coulomb one, with fixed point nuclei, and the energy includes their repulsion. The Lean file below gives their positions in bohr.

## Result

The exact value is between -7181.435 and -6844.0595. The bounds differ by 4.7% of the size of the lower one.

## The claim in Lean 4

```lean
import Mathlib

open MeasureTheory

abbrev Space := EuclideanSpace ℝ (Fin 3)

/-- `N` quantum particles: their masses, their potential energy, and a condition on their wave function. -/
structure Particles (N : ℕ) where
  mass : Fin N → ℝ
  potential : (Fin N → Space) → ℝ
  Allowed : ((Fin N → Space) → ℝ) → Prop

def Particles.IsState {N : ℕ} (S : Particles N) (ψ : (Fin N → Space) → ℝ) : Prop :=
  ContDiff ℝ (⊤ : ℕ∞) ψ ∧ HasCompactSupport ψ ∧ S.Allowed ψ ∧ ∫ x, ψ x ^ 2 = 1

noncomputable def kinetic {N : ℕ} (mass : Fin N → ℝ) (ψ : (Fin N → Space) → ℝ)
    (x : Fin N → Space) : ℝ :=
  ∑ i, ∑ k, fderiv ℝ ψ x (Pi.single i (EuclideanSpace.single k 1)) ^ 2 / (2 * mass i)

noncomputable def Particles.energy {N : ℕ} (S : Particles N) (ψ : (Fin N → Space) → ℝ) : ℝ :=
  ∫ x, (kinetic S.mass ψ x + S.potential x * ψ x ^ 2)

noncomputable def Particles.groundEnergy {N : ℕ} (S : Particles N) : ℝ :=
  sInf (S.energy '' {ψ | S.IsState ψ})

/-- The Pauli principle for electrons, of which the first `up` have spin up and the rest spin down. -/
def Pauli {N : ℕ} (up : ℕ) (ψ : (Fin N → Space) → ℝ) : Prop :=
  ∀ i j : Fin N, i ≠ j → (i.val < up ↔ j.val < up) → ∀ x, ψ (x ∘ Equiv.swap i j) = -ψ x

/-- The Coulomb energy of electrons at `x`, among nuclei given as (charge, position). -/
noncomputable def coulomb {N : ℕ} (nuclei : List (ℝ × Space)) (x : Fin N → Space) : ℝ :=
  ∑ i, ((∑ j ∈ Finset.Iio i, 1 / ‖x i - x j‖) - (nuclei.map fun n => n.1 / ‖x i - n.2‖).sum)

/-- The Coulomb repulsion of the nuclei, with each pair counted once. -/
noncomputable def nuclearRepulsion : List (ℝ × Space) → ℝ
  | [] => 0
  | n :: rest => (rest.map fun m => n.1 * m.1 / ‖n.2 - m.2‖).sum + nuclearRepulsion rest

/-- `N` electrons, `up` of them with spin up, among fixed nuclei. -/
noncomputable def molecule (N up : ℕ) (nuclei : List (ℝ × Space)) : Particles N where
  mass _ := 1
  potential x := coulomb nuclei x + nuclearRepulsion nuclei
  Allowed := Pauli up

/-- The same particles, with a further condition on their wave function. -/
def Particles.restrict {N : ℕ} (S : Particles N) (P : ((Fin N → Space) → ℝ) → Prop) : Particles N :=
  { S with Allowed := fun ψ => S.Allowed ψ ∧ P ψ }

/-- The same particles, with `V` added to their potential energy. -/
def Particles.perturb {N : ℕ} (S : Particles N) (V : (Fin N → Space) → ℝ) : Particles N :=
  { S with potential := fun x => S.potential x + V x }

/-- The energy levels, by the min-max principle. They are counted from 0, with multiplicity. -/
noncomputable def Particles.level {N : ℕ} (S : Particles N) (k : ℕ) : ℝ :=
  sInf {E | ∃ ψ : Fin (k + 1) → (Fin N → Space) → ℝ, ∀ c : Fin (k + 1) → ℝ, ∑ a, c a ^ 2 = 1 →
    S.IsState (∑ a, c a • ψ a) ∧ S.energy (∑ a, c a • ψ a) ≤ E}

noncomputable def mean {N : ℕ} (f ψ : (Fin N → Space) → ℝ) : ℝ :=
  ∫ x, f x * ψ x ^ 2

/-- The value of `A` in the ground state, or its least value if there are several: the lower limit of
`A ψ` as the energy of `ψ` tends to the lowest. -/
noncomputable def Particles.groundValue {N : ℕ} (S : Particles N) (A : ((Fin N → Space) → ℝ) → ℝ) : ℝ :=
  sSup {a | ∃ ε > 0, ∀ ψ, S.IsState ψ → S.energy ψ ≤ S.groundEnergy + ε → a ≤ A ψ}

noncomputable def nuclei : List (ℝ × Space) :=
  [(18, !₂[0, 0, 0]), (18, !₂[-6.04, 0, -3.733]), (18, !₂[0, 3.733, -6.04]),
   (18, !₂[0, -3.733, 6.04]), (18, !₂[6.04, 0, 3.733]), (18, !₂[0, 3.733, 6.04]),
   (18, !₂[-3.733, 6.04, 0]), (18, !₂[3.733, -6.04, 0]), (18, !₂[0, -3.733, -6.04]),
   (18, !₂[6.04, 0, -3.733]), (18, !₂[3.733, 6.04, 0]), (18, !₂[-3.733, -6.04, 0]),
   (18, !₂[-6.04, 0, 3.733])]

noncomputable def quantity : ℝ :=
  (molecule 234 117 nuclei).groundEnergy

def Claim (bound : ℝ) : Prop :=
  bound ≤ quantity
```

## Numerical facts

These assertions were checked in ball arithmetic. The proof assumes them, as the proposition `Facts` about exact real numbers, with their definitions in the namespace `Numerics`. A body of `...` stands for an array in the certificate.

```python
bits=11000
def dG(l:Nat,k:Nat,i:Nat)->Real: ...
def dA(l:Nat,i:Nat)->Real: ...
def dB(l:Nat,k:Nat,i:Nat)->Real: ...
def dC(l:Nat,j:Nat,k:Nat,i:Nat)->Real: ...
def dr(i:Nat)->Real: ...
def da(i:Nat)->Real: ...
def dv(i:Nat)->Real: ...
def dc(i:Nat)->Real: ...
def db(i:Nat)->Real: ...
def dm()->Real: ...
def du(l:Nat,a:Nat,k:Nat)->Real: ...
NN=128000
def rr(i:Nat)->Real:
    return dr(i) if i<NN else 3.55
def hh(i:Nat)->Real:
    return rr(i+1)-rr(i)
def TP(n:Nat,x:Real)->Real:
    return max(x,0)**n/factorial(n)
def HH(n:Nat,b:Real,r:Real)->Real:
    return 3/b**3*(b*TP(n+2,r+b)-TP(n+3,r+b)+b*TP(n+2,r-b)+TP(n+3,r-b))-r**n/factorial(n)
def ww(a:Real,b:Real,d:Real)->Real:
    return 3/(2*a**3*d)*(a*(HH(2,b,d+a)+HH(2,b,d-a))-HH(3,b,d+a)+HH(3,b,d-a))
def w0(a:Real,b:Real)->Real:
    return 3/(2*b)-3*a**2/(10*b**3)
mu=-(3/(5*(3.55-dm())))
lip=sum(dc(k)/db(k)**2 for k in range(9))
assert all(0<dc(k) and 0<db(k) and db(k)<=dm() for k in range(9)) and dm()<3.55 and sum(dc(k) for k in range(9))==18
assert rr(0)==0 and all(0<hh(i) for i in range(NN))
assert all(0<da(i) and da(i)+dm()+rr(i+1)<=7.1 and all(dv(i)+mu+3/(5*da(i))+lip*(hh(i)/16)<=sum(dc(k)*ww(da(i),db(k),rr(i)+(2*real(j)+1)*hh(i)/16) for k in range(9)) for j in range(8)) for i in range(NN))
def WW(i:Nat)->Real:
    return min(rr(i)**2*dv(i),rr(i+1)**2*dv(i))-18*rr(i+1)
def CC(l:Nat,j:Nat,k:Nat,i:Nat)->Real:
    return dC(l,min(j,k),max(j,k),i)
def MM(l:Nat,i:Nat,e:Nat,j:Nat,k:Nat)->Real:
    return ((1/2 if k==0 else dA(l,e) if k==1 else dB(l,k-2,e)) if j==0 else
      (WW(i)+real(l)*(real(l)+1)/2+dA(l,e)+rr(e)*((dA(l,i+1)-dA(l,i))/hh(i))+2*rr(e)*sum(dB(l,m,e)*dG(l,m,i) for m in range(3))-2*abs(hh(i)*sum((dB(l,m,i+1)-dB(l,m,i))*dG(l,m,i) for m in range(3))) if k==1 else
       dB(l,k-2,e)+rr(e)*((dB(l,k-2,i+1)-dB(l,k-2,i))/hh(i))+sum(CC(l,k-2,m,e)*dG(l,m,i) for m in range(3))) if j==1 else
      (CC(l,j-2,k-2,i+1)-CC(l,j-2,k-2,i))/hh(i))
assert all(psd(5,lambda j,k:MM(l,i,i+e,min(j,k),max(j,k))) for l in range(3) for i in range(NN) for e in range(2))
assert all(dA(l,NN)==0 and all(dB(l,k,NN)==0 and dG(l,k,0)==0 and all(CC(l,j,k,NN)==(1 if j==k else 0) for j in range(3)) for k in range(3)) for l in range(3))
assert all(dG(2,k,i)==0 for k in range(3) for i in range(NN))
def GN(l:Nat,k:Nat)->Real:
    return sum(hh(i)*(dG(l,k,i)**2/rr(max(i,1))**2) for i in range(NN))
DD=sum(dc(j)*dc(k)*w0(min(db(j),db(k)),max(db(j),db(k))) for j in range(9) for k in range(9))
LB=234*mu-13*DD/2-26*sum(GN(0,k)+3*GN(1,k) for k in range(3))
assert -7181.435<=show(LB)
nn=712
@table(20,2*nn)
def po(b:Nat,j:Nat)->Real:
    return 1 if j==0 else po(b,j-1)*(b/2+j-1)
@table(2,nn)
def pq(l:Nat,k:Nat)->Real:
    return factorial(k)/po(11+2*l,k)
@table(nn)
def fi(k:Nat)->Real:
    return 1/factorial(k)
@table(2,3,nn)
def q0(l:Nat,a:Nat,j:Nat)->Real:
    return (-1/3.55**2)**j*fi(j)/po(3+2*l,j)*sum(du(l,a,j+k)*pq(l,j+k)*fi(k)*po(11+2*l,2*j+k) for k in range(nn-j))
def q1(l:Nat,a:Nat,j:Nat)->Real:
    return q0(l,a,j) if j<nn else 0
n2=2*nn+8
@table(2,3,n2+1)
def q2(l:Nat,a:Nat,j:Nat)->Real:
    return 3.55**4*q1(l,a,j)-2*3.55**2*(q1(l,a,j-1) if 1<=j else 0)+(q1(l,a,j-2) if 2<=j else 0)
@table(4*n2+20)
def RP(k:Nat)->Real:
    return 3.55**k
@table(2,3,3)
def SS(l:Nat,a:Nat,b:Nat)->Real:
    return sum(sum(q2(l,a,j)*q2(l,b,i-j) for j in range(i+1))*RP(2*i+(2*l+2)+1)/(2*i+(2*l+2)+1) for i in range(n2))
def GS(l:Nat,a:Nat,k:Nat)->Real:
    return (real(1) if k==0 else 0) if a==0 else (-SS(l,0,1) if k==0 else SS(l,0,0) if k==1 else 0) if a==1 else SS(l,0,(k+1)%3)*SS(l,1,(k+2)%3)-SS(l,0,(k+2)%3)*SS(l,1,(k+1)%3)
@table(2,3)
def nr(l:Nat,a:Nat)->Real:
    return sum(GS(l,a,j)*GS(l,a,k)*SS(l,j,k) for j in range(3) for k in range(3))
assert all(0<nr(l,a) for l in range(2) for a in range(3))
@table(2,3,n2+1)
def q3(l:Nat,a:Nat,j:Nat)->Real:
    return sum(GS(l,a,k)/sqrt(nr(l,a))*q2(l,k,j) for k in range(3))
@table(5,5,n2)
def pr(a:Nat,b:Nat,i:Nat)->Real:
    return sum(q3(a//3,a%3,j)*q3(b//3,b%3,i-j) for j in range(i+1))
def qd(a:Nat,j:Nat)->Real:
    return q3(a//3,a%3,j+1)*(real(j)+1)
def I0(a:Nat,m:Nat)->Real:
    return sum(pr(a,a,i)*RP(2*i+m+1)/(2*i+m+1) for i in range(n2))
def I1(a:Nat,m:Nat)->Real:
    return sum(sum(q3(a//3,a%3,j)*qd(a,i-j) for j in range(i+1))*RP(2*i+m+1)/(2*i+m+1) for i in range(n2))
def I2(a:Nat,m:Nat)->Real:
    return sum(sum(qd(a,j)*qd(a,i-j) for j in range(i+1))*RP(2*i+m+1)/(2*i+m+1) for i in range(n2))
@table(26,n2)
def den(a:Nat,i:Nat)->Real:
    return pr(a//5,a%5,i) if a<25 else pr(0,0,i)+pr(1,1,i)+pr(2,2,i)+3*(pr(3,3,i-1)+pr(4,4,i-1) if 1<=i else 0)
def JJ(a:Nat,m:Nat,k:Nat)->Real:
    @table(n2)
    def g(j:Nat)->Real:
        return den(a,j)*RP(2*j+k+1)/(2*j+k+1)
    return sum(den(a,i)*RP(2*i+m+1)*sum(g(j)/(2*i+(m+(2*j+k+1))+1) for j in range(n2)) for i in range(n2))
def KK(a:Nat,l:Nat)->Real:
    return 2*JJ(a,1,2) if l==0 else 2/3*JJ(a,1,4) if l==1 else 2/3*JJ(a,3,4)+4/15*JJ(a,1,6)
UB=13*(sum(4*I2(a,4)-36*I0(a,1) if a<3 else 3*(4*I2(a,6)+4*I1(a,4)+3*I0(a,2)-36*I0(a,3)) for a in range(5))+2*KK(25,0)-sum(real(3)**(a//3+b//3)*KK(5*a+b,a//3+b//3) for a in range(5) for b in range(5)))
assert show(UB)<-6844.0595
```

The certificate's arrays, by value or by size: dG: 3 × 3 × 128000; dA: 3 × 128001; dB: 3 × 3 × 128001; dC: 3 × 3 × 3 × 128001; dr: 128001; da: 128000; dv: 128000; dc: 9; db: 9; dm = 2.5387999173964575; du: 2 × 3 × 712.

The calls to `show` printed:

```text
[-7181.432640486805541570890 +/- 3.35e-22]
[-6844.059516709324943318943 +/- 1.54e-22]
```

## Proof

Comments that start with `-->` or `/->` are Lean's own output: what is new in the first goal and its hypotheses before the next tactic, apart from very long entries. In them, … is a subterm that hasn't changed since that goal or hypothesis was last shown.

```lean
noncomputable section
open MeasureTheory Numerics Finset
abbrev Sp := Metric.sphere (0:Space) 1
def sg : Measure Sp := ((volume:Measure Space).toSphere Set.univ)⁻¹ • (volume:Measure Space).toSphere
instance : NeZero (volume:Measure Space).toSphere := ⟨Measure.toSphere_ne_zero _⟩
instance : IsProbabilityMeasure sg := by unfold sg; infer_instance
def kap : ℝ := (volume:Measure Space).toSphere.real Set.univ
lemma kap0 : 0<kap := measureReal_univ_pos
lemma si {f:Sp→ℝ} (h:Continuous f) : Integrable f sg := h.integrable_of_hasCompactSupport (.of_compactSpace _)
macro "sint" : tactic => `(tactic| (apply si; fun_prop))
lemma nsq (x:Space) : ‖x‖^2=x 0^2+x 1^2+x 2^2 := by simp [EuclideanSpace.norm_sq_eq,Fin.sum_univ_three]
lemma ssq (w:Sp) : w.1 0^2+w.1 1^2+w.1 2^2=1 := by rw [←nsq];simp
lemma polar0 {F:Space→ℝ} (h:Integrable F) : ∫ x,F x = kap*∫ r in Set.Ioi (0:ℝ),r^2*∫ w,F (r•w.1) ∂sg := …  -- left out, as it's proved elsewhere
lemma polar {F:Space→ℝ} {R:ℝ} (h:IntegrableOn F (Metric.ball 0 R)) : ∫ x in Metric.ball 0 R,F x = kap*∫ r in Set.Ioo 0 R,r^2*∫ w,F (r•w.1) ∂sg := by
  rw [←integral_indicator measurableSet_ball,polar0 (h.integrable_indicator measurableSet_ball),←Set.Ioi_inter_Iio,←setIntegral_indicator measurableSet_Iio]
  --> ⊢ kap * ∫ (r : ℝ) in Set.Ioi 0, r ^ 2 * ∫ (w : ↑Sp), (Metric.ball 0 R).indicator F (r • ↑w) ∂sg = kap * ∫ (x : ℝ) in Set.Ioi 0, (Set.Iio R).indicator (fun r => r ^ 2 * ∫ (w : ↑Sp), F (r • ↑w) ∂sg) x
  congr 1
  --> ⊢ ∫ (r : ℝ) in Set.Ioi 0, r ^ 2 * ∫ (w : ↑Sp), (Metric.ball 0 R).indicator F (r • ↑w) ∂sg = ∫ (x : ℝ) in Set.Ioi 0, (Set.Iio R).indicator (fun r => r ^ 2 * ∫ (w : ↑Sp), F (r • ↑w) ∂sg) x
  refine setIntegral_congr_fun measurableSet_Ioi fun r (hr:0<r)=>?_
  --> r : ℝ;  hr : 0 < r  ⊢ … = (Set.Iio R).indicator … r
  by_cases k:r<R <;> simp [Set.indicator,norm_smul,abs_of_pos hr,k]
lemma sinv (T:Space≃ₗᵢ[ℝ]Space) {f:Space→ℝ} (h:Continuous f) : ∫ w,f (T w.1) ∂sg=∫ w,f w.1 ∂sg := …  -- left out, as it's proved elsewhere
@[fun_prop] lemma scont {F:ℝ→Sp→ℝ} (h:Continuous (fun p:ℝ×Sp=>F p.1 p.2)) : Continuous fun r=>∫ w,F r w ∂sg := by
  simpa using continuous_parametric_integral_of_continuous (μ:=sg) (f:=F) h isCompact_univ
lemma sder {F G:ℝ→Sp→ℝ} (h:∀ r,Continuous (F r)) (g:Continuous (fun p:ℝ×Sp=>G p.1 p.2)) (d:∀ r w,HasDerivAt (F · w) (G r w) r) (r) : HasDerivAt (fun r=>∫ w,F r w ∂sg) (∫ w,G r w ∂sg) r := …  -- left out, as it's proved elsewhere
abbrev Smo (f:Space→ℝ):Prop := ContDiff ℝ (⊤:ℕ∞) f
def VS : Subalgebra ℝ (Space→ℝ) where
  carrier := {f|Smo f}
  mul_mem' {a b} h k := by exact ContDiff.mul (show Smo a from h) k
  add_mem' {a b} h k := by exact ContDiff.add (show Smo a from h) k
  algebraMap_mem' c := by exact (contDiff_const:Smo fun _=>c)
lemma vs (f:VS) : ContDiff ℝ (⊤:ℕ∞) f.1 := f.2
@[fun_prop] lemma vc (f:VS) : Continuous f.1 := (vs f).continuous
lemma vd (f:VS) : Differentiable ℝ f.1 := (vs f).differentiable (by simp)
abbrev ee (k:Fin 3):Space := EuclideanSpace.single k 1
def Jr (k:Fin 3):Space→L[ℝ]Space := (EuclideanSpace.proj (k+1):Space→L[ℝ]ℝ).smulRight (ee (k+2))-(EuclideanSpace.proj (k+2):Space→L[ℝ]ℝ).smulRight (ee (k+1))
def Lr (k:Fin 3):Derivation ℝ VS VS := Derivation.mk'
  { toFun := fun f=>⟨fun x=>fderiv ℝ f.1 x (Jr k x),show Smo _ from ContDiff.clm_apply ((vs f).fderiv_right (by simp)) (Jr k).contDiff⟩
    map_add' := by intro f g;ext x;/-> f g : ↥VS;  x : Space  ⊢ ↑⟨fun x => (fderiv ℝ (↑(f + g)) x) ((Jr k) x), ⋯⟩ x = ↑(⟨fun x => (fderiv ℝ (↑f) x) ((Jr k) x), ⋯⟩ + ⟨fun x => (fderiv ℝ (↑g) x) ((Jr k) x), ⋯⟩) x -/ simp [fderiv_add (vd f x) (vd g x)]
    map_smul' := by intro c f;ext x;simp [fderiv_const_smul (vd f x)] }
  (by intro f g;ext x;/-> f g : ↥VS;  x : Space  ⊢ ↑({ toFun := fun f => ⟨fun x => (fderiv ℝ (↑f) x) ((Jr k) x), ⋯⟩, map_add' := ⋯, map_smul' := ⋯ } (f * g)) x = ↑(f • { toFun := fun f => ⟨fun x => (fderiv ℝ (↑f) x) ((Jr k) x), ⋯⟩, map_add' := ⋯, map_smul' := ⋯ } g + g • { toFun := fun f => ⟨fun x => (fderiv ℝ (↑f) x) ((Jr k) x), ⋯⟩, map_add' := ⋯, map_smul' := ⋯ } f) x -/ simp [fderiv_mul (vd f x) (vd g x)])
lemma Lap (k f x):(Lr k f).1 x=fderiv ℝ f.1 x (Jr k x) := rfl
def res : VS→ₐ[ℝ]C(Sp,ℝ) where
  toFun f := ⟨fun w=>f.1 w,(vc f).comp continuous_subtype_val⟩
  map_one' := rfl
  map_zero' := rfl
  map_mul' _ _ := rfl
  map_add' _ _ := rfl
  commutes' _ := rfl
def av : VS→ₗ[ℝ]ℝ where
  toFun f := ∫ w,f.1 w.1 ∂sg
  map_add' f g := integral_add (si (res f).2) (si (res g).2)
  map_smul' c f := integral_const_mul c _
lemma avd (f):av f=∫ w,f.1 w.1 ∂sg := rfl
lemma avc {f g:VS} (h:∀ w:Sp,f.1 w=g.1 w):av f=av g := by simp only [avd,h]
@[simp] lemma av1:av 1=1 := by simp [avd]
lemma avL (k f):av (Lr k f)=0 := by
  let T (t:ℝ):Space→L[ℝ]Space := 1+Real.sin t•Jr k+(1-Real.cos t)•(Jr k).comp (Jr k)
  have n (t x):‖T t x‖=‖x‖ := by
    rw [←sq_eq_sq₀ (norm_nonneg _) (norm_nonneg _),nsq,nsq]
    --> ⊢ ((T t) x).ofLp 0 ^ 2 + ((T t) x).ofLp 1 ^ 2 + ((T t) x).ofLp 2 ^ 2 = x.ofLp 0 ^ 2 + x.ofLp 1 ^ 2 + x.ofLp 2 ^ 2
    fin_cases k <;> simp [T,Jr] <;> ring_nf <;> simp only [Real.sin_sq] <;> ring
  have e (t):∫ w,f.1 (T t w.1) ∂sg=av f := sinv (LinearIsometry.toLinearIsometryEquiv ⟨(T t).1,n t⟩ rfl) (vc f)
  have c := (vs f).continuous_fderiv (by simp)
  --> c : Continuous (fderiv ℝ ↑f)
  have d := sder (F:=fun t w=>f.1 (T t w)) (G:=fun t w=>fderiv ℝ f.1 (T t w) (Real.cos t•Jr k w+Real.sin t•Jr k (Jr k w))) (fun r=>(vc f).comp (by fun_prop)) ((c.comp (by unfold T;fun_prop)).clm_apply (by fun_prop)) (fun t w=>(vd f _).hasFDerivAt.comp_hasDerivAt t (by
    --> t : ℝ;  w : ↑Sp
    --> ⊢ HasDerivAt (fun x => (T x) ↑w) (Real.cos t • (Jr k) ↑w + Real.sin t • (Jr k) ((Jr k) ↑w)) t
    simpa [T] using (((Real.hasDerivAt_sin t).smul_const (Jr k w)).const_add w.1).fun_add (((Real.hasDerivAt_cos t).const_sub 1).smul_const (Jr k (Jr k w))))) 0
  --> d : HasDerivAt (fun r => ∫ (w : ↑Sp), ↑f ((T r) ↑w) ∂sg) (∫ (w : ↑Sp), (fderiv ℝ (↑f) ((T 0) ↑w)) (Real.cos 0 • (Jr k) ↑w + Real.sin 0 • (Jr k) ((Jr k) ↑w)) ∂sg) 0
  simp only [e] at d
  --> d : HasDerivAt (fun r => av f) … 0
  simpa [T,avd,Lap] using d.unique (hasDerivAt_const _ _)
def XX (i:Fin 3):VS := ⟨fun x=>x i,show Smo _ from (EuclideanSpace.proj i:Space→L[ℝ]ℝ).contDiff⟩
@[simp] lemma Xa (i x):(XX i).1 x=x i := rfl
lemma LX (k i):Lr k (XX i)=(if i=k+2 then XX (k+1) else 0)-(if i=k+1 then XX (k+2) else 0) := by
  ext x
  --> x : Space
  --> ⊢ ↑((Lr k) (XX i)) x = ↑((if i = k + 2 then XX (k + 1) else 0) - if i = k + 1 then XX (k + 2) else 0) x
  change fderiv ℝ (EuclideanSpace.proj i:Space→L[ℝ]ℝ) x _=_
  --> ⊢ (fderiv ℝ (⇑(EuclideanSpace.proj i)) x) ((Jr k) x) = …
  rw [ContinuousLinearMap.fderiv]
  --> ⊢ (EuclideanSpace.proj i) ((Jr k) x) = …
  fin_cases k <;> fin_cases i <;> simp [Jr]
def La:VS→ₗ[ℝ]VS := -∑ k,(Lr k).1∘ₗ(Lr k).1
lemma Lad (f):La f= -∑ k,Lr k (Lr k f) := by simp [La]
lemma ibp (f g):av (La f*g)=∑ k,av (Lr k f*Lr k g) := by
  rw [Lad,show (-∑ k,Lr k (Lr k f))*g= -((∑ k,Lr k (Lr k f))*g) by ring,map_neg,sum_mul,map_sum,←sum_neg_distrib]
  --> ⊢ ∑ x, -av ((Lr x) ((Lr x) f) * g) = ∑ k, av ((Lr k) f * (Lr k) g)
  refine sum_congr rfl fun k _=>?_
  --> k : Fin 3;  x✝ : k ∈ univ  ⊢ -av ((Lr k) ((Lr k) f) * g) = av ((Lr k) f * (Lr k) g)
  have := avL k (Lr k f*g)
  --> this : av ((Lr k) ((Lr k) f * g)) = 0
  simp only [Derivation.leibniz,smul_eq_mul,map_add,mul_comm g] at this
  --> this : av ((Lr k) f * (Lr k) g) + av ((Lr k) ((Lr k) f) * g) = 0
  linarith
abbrev HS := Lp ℝ 2 sg
def TT:VS→ₗ[ℝ]HS := (ContinuousMap.toLp 2 sg ℝ).1∘ₗres.toLinearMap
lemma Ti (f g):inner ℝ (TT f) (TT g)=av (f*g) := by
  rw [mul_comm];/-> ⊢ inner ℝ (TT f) (TT g) = av (g * f) -/ exact ContinuousMap.inner_toLp sg (res f) (res g)
lemma Ts (f g):inner ℝ (TT (La f)) (TT g)=inner ℝ (TT f) (TT (La g)) := by
  rw [Ti,Ti,mul_comm f,ibp,ibp];/-> ⊢ ∑ k, av ((Lr k) f * (Lr k) g) = ∑ k, av ((Lr k) g * (Lr k) f) -/ simp only [mul_comm]
def mo (a b c:ℕ):VS := XX 0^a*XX 1^b*XX 2^c
lemma Lmo (a b c:ℕ):TT (La (mo a b c))=TT ((((a+b+c:ℕ):ℝ)*((a+b+c:ℕ)+1))•mo a b c-(((a:ℝ)*(a-1:ℕ))•mo (a-1-1) b c+((b:ℝ)*(b-1:ℕ))•mo a (b-1-1) c+((c:ℝ)*(c-1:ℕ))•mo a b (c-1-1))) := by
  have k (f g h:VS) (e:∀ x:Space,f.1 x=g.1 x-(x 0^2+x 1^2+x 2^2)*h.1 x):TT f=TT (g-h) := by
    refine congrArg (ContinuousMap.toLp 2 sg ℝ) (?_:res f=res (g-h))
    --> ⊢ res f = res (g - h)
    ext w;have := e w;rw [ssq,one_mul] at this;/-> w : ↑Sp;  this : ↑f ↑w = ↑g ↑w - ↑h ↑w  ⊢ (res f) w = (res (g - h)) w -/ exact this
  apply k;intro x
  --> x : Space
  --> ⊢ ↑(La (mo a b c)) x = ↑((↑(a + b + c) * (↑(a + b + c) + 1)) • mo a b c) x - (x.ofLp 0 ^ 2 + x.ofLp 1 ^ 2 + x.ofLp 2 ^ 2) * ↑… x
  simp [Lad,Fin.sum_univ_three,mo,LX]
  rcases a with _|_|a <;> rcases b with _|_|b <;> rcases c with _|_|c <;> simp only [Nat.add_sub_cancel,Nat.zero_sub] <;> push_cast <;> ring
def PV (n:ℕ):Submodule ℝ VS := .span ℝ ((fun p:ℕ×ℕ×ℕ=>mo p.1 p.2.1 p.2.2) '' {p|p.1+p.2.1+p.2.2<n})
def PH (n:ℕ):Submodule ℝ HS := (PV n).map TT
instance (n):FiniteDimensional ℝ (PH n) := by
  have:FiniteDimensional ℝ (PV n) := FiniteDimensional.span_of_finite _ (((Set.finite_Iic (n,n,n)).subset (by rintro ⟨a,b,c⟩ h;simp at *;omega)).image _)
  unfold PH;/-> ⊢ FiniteDimensional ℝ ↥(Submodule.map TT (PV n)) -/ infer_instance
lemma moP {a b c n} (h:a+b+c<n):TT (mo a b c)∈PH n := ⟨_,Submodule.subset_span ⟨(a,b,c),h,rfl⟩,rfl⟩
lemma Pm:Monotone PH := fun _ _ h=>Submodule.map_mono (Submodule.span_mono (Set.image_mono fun _ k=>lt_of_lt_of_le k h))
lemma tri (n m:ℕ) (h:m ≤ n+1) {f} (hf:f∈PV m):TT (La f)-((n:ℝ)*(n+1))•TT f∈PH n := by
  suffices PV m ≤ (PH n).comap (TT∘ₗLa-((n:ℝ)*(n+1))•TT) from this hf
  apply Submodule.span_le.2
  --> ⊢ (fun p => mo p.1 p.2.1 p.2.2) '' {p | p.1 + p.2.1 + p.2.2 < m} ⊆ ↑(Submodule.comap (TT ∘ₗ La - (↑n * (↑n + 1)) • TT) (PH n))
  rintro _ ⟨⟨a,b,c⟩,(k:a+b+c< m),rfl⟩
  --> a b c : ℕ;  k : a + b + c < m
  --> ⊢ (fun p => mo p.1 p.2.1 p.2.2) (a, b, c) ∈ ↑(Submodule.comap (TT ∘ₗ La - (↑n * (↑n + 1)) • TT) (PH n))
  change TT (La (mo a b c))-((n:ℝ)*(n+1))•TT (mo a b c)∈PH n
  rw [Lmo,map_sub,sub_right_comm]
  --> ⊢ TT ((↑(a + b + c) * (↑(a + b + c) + 1)) • mo a b c) - (↑n * (↑n + 1)) • TT (mo a b c) - TT ((↑a * ↑(a - 1)) • mo (a - 1 - 1) b c + (↑b * ↑(b - 1)) • mo a (b - 1 - 1) c + (↑c * ↑(c - 1)) • mo a b (c - 1 - 1)) ∈ PH n
  simp only [map_add,map_smul]
  --> ⊢ (↑(a + b + c) * (↑(a + b + c) + 1)) • TT (mo a b c) - (↑n * (↑n + 1)) • TT (mo a b c) - ((↑a * ↑(a - 1)) • TT (mo (a - 1 - 1) b c) + (↑b * ↑(b - 1)) • TT (mo a (b - 1 - 1) c) + (↑c * ↑(c - 1)) • TT (mo a b (c - 1 - 1))) ∈ PH n
  have z (a:ℕ) (s:ℝ) (v:HS) (h:a≠0→v∈PH n):(a*s)•v∈PH n := by
    by_cases e:a=0
    --> e : a = 0
    · simp [e]
    --> e : ¬a = 0
    · exact (PH n).smul_mem _ (h e)
  refine sub_mem ?_ (add_mem (add_mem ?_ ?_) ?_)
  --> ⊢ (↑(a + b + c) * (↑(a + b + c) + 1)) • TT (mo a b c) - (↑n * (↑n + 1)) • TT (mo a b c) ∈ PH n
  · by_cases e:a+b+c=n
    --> e : a + b + c = n
    · rw [e];/-> ⊢ (↑n * (↑n + 1)) • TT (mo a b c) - (↑n * (↑n + 1)) • TT (mo a b c) ∈ PH n -/ simp
    --> e : ¬a + b + c = n
    · rw [←sub_smul];/-> ⊢ (↑(a + b + c) * (↑(a + b + c) + 1) - ↑n * (↑n + 1)) • TT (mo a b c) ∈ PH n -/ exact (PH n).smul_mem _ (moP (by omega))
  --> ⊢ (↑a * ↑(a - 1)) • TT (mo (a - 1 - 1) b c) ∈ PH n
  all_goals exact z _ _ _ fun _=>moP (by omega)
lemma Pd:⊤ ≤ (⨆ n,PH n).topologicalClosure := by
  let A := (res.comp (MvPolynomial.aeval XX)).range
  have d := ContinuousMap.subalgebra_topologicalClosure_eq_top_of_separatesPoints A (by
    --> ⊢ A.SeparatesPoints
    intro x y h
    --> x y : ↑Sp;  h : x ≠ y  ⊢ ∃ f ∈ (fun f => ⇑f) '' ↑A, f x ≠ f y
    obtain ⟨i,hi⟩:∃ i,x.1 i≠y.1 i := by contrapose! h;ext i;/-> h : ∀ (i : Fin 3), (↑x).ofLp i = (↑y).ofLp i;  i : Fin 3  ⊢ (↑x).ofLp i = (↑y).ofLp i -/ exact h i
    exact ⟨_,⟨res (XX i),⟨MvPolynomial.X i,by simp⟩,rfl⟩,hi⟩)
  --> d : A.topologicalClosure = ⊤
  have d2:Dense (A:Set C(Sp,ℝ)) := fun x=>(d.ge trivial:x∈A.topologicalClosure)
  have d3 := (ContinuousMap.toLp_denseRange ℝ sg ℝ (p:=2) (by simp)).dense_image (ContinuousLinearMap.continuous _) d2
  --> d3 : Dense (⇑(ContinuousMap.toLp 2 sg ℝ) '' ↑A)
  refine fun x _=>closure_mono ?_ (d3 x)
  --> x : ↥HS;  x✝ : x ∈ ⊤  ⊢ ⇑(ContinuousMap.toLp 2 sg ℝ) '' ↑A ⊆ ↑(⨆ n, PH n).toAddSubmonoid
  rintro _ ⟨_,⟨p,rfl⟩,rfl⟩
  --> p : MvPolynomial (Fin 3) ℝ
  --> ⊢ (ContinuousMap.toLp 2 sg ℝ) ((res.comp (MvPolynomial.aeval XX)).toRingHom p) ∈ ↑(⨆ n, PH n).toAddSubmonoid
  change TT (MvPolynomial.aeval XX p)∈⨆ n,PH n
  induction p using MvPolynomial.induction_on' with
  --> q : MvPolynomial (Fin 3) ℝ;  a : TT ((MvPolynomial.aeval XX) p) ∈ ⨆ n, PH n
  --> b : TT ((MvPolynomial.aeval XX) q) ∈ ⨆ n, PH n  ⊢ TT ((MvPolynomial.aeval XX) (p + q)) ∈ ⨆ n, PH n
  | add p q a b => simpa using add_mem a b
  | monomial u a =>
    --> u : Fin 3 →₀ ℕ;  a : ℝ  ⊢ TT ((MvPolynomial.aeval XX) ((MvPolynomial.monomial u) a)) ∈ ⨆ n, PH n
    rw [MvPolynomial.aeval_monomial,←Algebra.smul_def,map_smul,Finsupp.prod_pow,Fin.prod_univ_three]
    --> ⊢ a • TT (XX 0 ^ u 0 * XX 1 ^ u 1 * XX 2 ^ u 2) ∈ ⨆ n, PH n
    exact Submodule.smul_mem _ _ (Submodule.mem_iSup_of_mem _ (moP (Nat.lt_succ_self _)))
lemma gap0 (f:VS) (o:TT f∈(PH 2)ᗮ):6*av (f*f) ≤ av (La f*f) := by
  let p n := (PH n).starProjection (TT f)
  have pm n:p n∈PH n := Submodule.starProjection_apply_mem _ _
  have pi n v (h:v∈PH n):inner ℝ (p n) v=inner ℝ (TT f) v := by
    have := (PH n).starProjection_inner_eq_zero (TT f) v h
    --> this : inner ℝ (TT f - (PH n).starProjection (TT f)) v = 0
    rw [inner_sub_left] at this;/-> this : inner ℝ (TT f) v - inner ℝ ((PH n).starProjection (TT f)) v = 0 -/ exact (sub_eq_zero.1 this).symm
  have k n (h:2 ≤ n):6*inner ℝ (TT f) (p n) ≤ inner ℝ (TT (La f)) (p n) := by
    induction n,h using Nat.le_induction with
    --> ⊢ 6 * inner ℝ (TT f) (p 2) ≤ inner ℝ (TT (La f)) (p 2)
    | base => simp [show p 2=0 from (Submodule.starProjection_apply_eq_zero_iff _).2 o]
    | succ n h ih =>
      --> ih : 6 * inner ℝ (TT f) (p n) ≤ inner ℝ (TT (La f)) (p n)
      --> ⊢ 6 * inner ℝ (TT f) (p (n + 1)) ≤ inner ℝ (TT (La f)) (p (n + 1))
      have m := sub_mem (pm (n+1)) (Pm n.le_succ (pm n))
      --> m : p (n + 1) - p n ∈ PH (n + 1)
      obtain ⟨g,hg,e⟩ := id m
      --> g : ↥VS;  hg : g ∈ ↑(PV (n + 1));  e : TT g = p (n + 1) - p n
      have z v (hv:v∈PH n):inner ℝ (TT g) v=0 := by rw [e,inner_sub_left,pi _ _ hv,pi _ _ (Pm n.le_succ hv),sub_self]
      obtain ⟨q,hq,e2⟩ := tri n _ le_rfl hg
      --> q : ↥VS;  hq : q ∈ ↑(PV n);  e2 : TT q = TT (La g) - (↑n * (↑n + 1)) • TT g
      have z1 := z _ ⟨q,hq,rfl⟩
      --> z1 : inner ℝ (TT g) (TT q) = 0
      have z2 := z _ (tri n n n.le_succ hq)
      --> z2 : inner ℝ (TT g) (TT (La q) - (↑n * (↑n + 1)) • TT q) = 0
      rw [inner_sub_right,inner_smul_right,z1,←Ts] at z2
      --> z2 : inner ℝ (TT (La g)) (TT q) - ↑n * (↑n + 1) * 0 = 0
      have z3:inner ℝ (TT q) (TT q)=0 := by
        nth_rw 1 [e2];/-> ⊢ inner ℝ (TT (La g) - (↑n * (↑n + 1)) • TT g) (TT q) = 0 -/ rwa [inner_sub_left,real_inner_smul_left,z1]
      rw [inner_self_eq_zero,e2,sub_eq_zero] at z3
      --> z3 : TT (La g) = (↑n * (↑n + 1)) • TT g
      have a := Ts f g
      --> a : inner ℝ (TT (La f)) (TT g) = inner ℝ (TT f) (TT (La g))
      rw [z3,inner_smul_right] at a
      --> a : inner ℝ (TT (La f)) (TT g) = ↑n * (↑n + 1) * inner ℝ (TT f) (TT g)
      have b:0 ≤ inner ℝ (TT f) (TT g) := by
        rw [←pi (n+1) _ (e ▸ m),show p (n+1)=TT g+p n by rw [e];abel,real_inner_comm,inner_add_right,z _ (pm n),add_zero]
        --> ⊢ 0 ≤ inner ℝ (TT g) (TT g)
        exact real_inner_self_nonneg
      have c:(2:ℝ) ≤ n := mod_cast h
      have := mul_le_mul_of_nonneg_right (show (6:ℝ) ≤ n*(n+1) by nlinarith only [c]) b
      --> this : 6 * inner ℝ (TT f) (TT g) ≤ ↑n * (↑n + 1) * inner ℝ (TT f) (TT g)
      rw [←a,e,inner_sub_right,inner_sub_right] at this
      --> this : 6 * (inner ℝ (TT f) (p (n + 1)) - inner ℝ (TT f) (p n)) ≤ inner ℝ (TT (La f)) (p (n + 1)) - inner ℝ (TT (La f)) (p n)
      linarith
  have t := Submodule.starProjection_tendsto_self PH Pm (TT f) Pd
  --> t : Filter.Tendsto (fun t => (PH t).starProjection (TT f)) Filter.atTop (nhds (TT f))
  rw [←Ti,←Ti]
  --> ⊢ 6 * inner ℝ (TT f) (TT f) ≤ inner ℝ (TT (La f)) (TT f)
  exact le_of_tendsto_of_tendsto ((tendsto_const_nhds.inner t).const_mul 6) (tendsto_const_nhds.inner t) (Filter.eventually_atTop.2 ⟨2,k⟩)
lemma LaX (i):La (XX i)=(2:ℝ)•XX i := by
  fin_cases i <;> simp [Lad,Fin.sum_univ_three,LX,two_smul]
lemma avX (i):av (XX i)=0 := by simpa [LaX] using ibp (XX i) 1
lemma avXX (i j):av (XX i*XX j)=if i=j then 1/3 else 0 := by
  have h := ibp (XX i) (XX j)
  --> h : av (La (XX i) * XX j) = ∑ k, av ((Lr k) (XX i) * (Lr k) (XX j))
  have e:av (∑ k,Lr k (XX i)*Lr k (XX j))=av ((if i=j then 1 else 0)-XX i*XX j) := by
    apply avc;intro w
    --> w : ↑Sp  ⊢ ↑(∑ k, (Lr k) (XX i) * (Lr k) (XX j)) ↑w = ↑((if i = j then 1 else 0) - XX i * XX j) ↑w
    fin_cases i <;> fin_cases j <;> simp [Fin.sum_univ_three,LX] <;> linarith [ssq w]
  rw [←map_sum,e,LaX] at h
  --> h : av (2 • XX i * XX j) = av ((if i = j then 1 else 0) - XX i * XX j)
  split_ifs at h ⊢ <;> simp at h <;> linarith
def YY:Fin 4→VS := ![1,√3•XX 0,√3•XX 1,√3•XX 2]
def ll (a:Fin 4):ℕ := if a=0 then 0 else 1
lemma YO (a b):av (YY a*YY b)=if a=b then 1 else 0 := by
  fin_cases a <;> fin_cases b <;> simp [YY,avX,avXX,←mul_assoc]
lemma LY (a):La (YY a)=(2*(ll a:ℝ))•YY a := by
  have:La 1=0 := by simp [Lad]
  fin_cases a <;> simp [YY,ll,LaX,this,smul_comm (2:ℝ)]
lemma gap (f:VS):6*av (f*f)+∑ a,(2*(ll a:ℝ)-6)*av (f*YY a)^2 ≤ av (∑ k,Lr k f*Lr k f) := by
  obtain ⟨c,hc⟩:∃ c:Fin 4→ℝ,∀ a,av (f*YY a)=c a := ⟨_,fun _=>rfl⟩
  have c2 a:av (YY a*f)=c a := by rw [mul_comm,hc]
  have c3 a:av (La f*YY a)=2*ll a*c a := by rw [←Ti,Ts,LY,Ti];/-> ⊢ av (f * (2 * ↑(ll a)) • YY a) = 2 * ↑(ll a) * c a -/ simp [hc]
  let g := f-∑ a,c a•YY a
  have o a:av (YY a*g)=0 := by simp [g,mul_sub,mul_sum,YO,c2]
  have h := gap0 g (by
    --> ⊢ TT g ∈ (PH 2)ᗮ
    rintro _ ⟨q,hq,rfl⟩
    --> q : ↥VS;  hq : q ∈ ↑(PV 2)  ⊢ inner ℝ (TT q) (TT g) = 0
    rw [Ti]
    --> ⊢ av (q * g) = 0
    suffices PV 2 ≤ (av∘ₗLinearMap.mulRight ℝ g).ker from this hq
    apply Submodule.span_le.2
    --> ⊢ (fun p => mo p.1 p.2.1 p.2.2) '' {p | p.1 + p.2.1 + p.2.2 < 2} ⊆ ↑(av ∘ₗ LinearMap.mulRight ℝ g).ker
    rintro _ ⟨⟨a,b,d⟩,(k:a+b+d<2),rfl⟩
    --> a b d : ℕ;  k : a + b + d < 2
    --> ⊢ (fun p => mo p.1 p.2.1 p.2.2) (a, b, d) ∈ ↑(av ∘ₗ LinearMap.mulRight ℝ g).ker
    have := o 0;have := o 1;have := o 2;have := o 3
    --> this✝² : av (YY 0 * g) = 0;  this✝¹ : av (YY 1 * g) = 0;  this✝ : av (YY 2 * g) = 0
    --> this : av (YY 3 * g) = 0
    clear o hc c2 c3;clear_value g
    rcases a with _|_|a <;> rcases b with _|_|b <;> rcases d with _|_|d <;> first | omega | simp_all [mo,YY])
  --> h : 6 * av (g * g) ≤ av (La g * g)
  rw [map_sum,←ibp]
  --> ⊢ 6 * av (f * f) + ∑ a, (2 * ↑(ll a) - 6) * av (f * YY a) ^ 2 ≤ av (La f * f)
  simp [g,mul_sub,sub_mul,mul_sum,sum_mul,LY,YO,hc,c2,c3] at h
  --> h : 6 * av (f * f) ≤ av (La f * f) - ∑ x, c x * (2 * ↑(ll x) * c x) - (∑ x, c x * (2 * ↑(ll x) * c x) - ∑ x, c x * (c x * (2 * ↑(ll x)))) + ∑ i, 6 * (c i * c i)
  simp only [hc,Fin.sum_univ_four] at h ⊢
  --> ⊢ 6 * av (f * f) + ((2 * ↑(ll 0) - 6) * c 0 ^ 2 + (2 * ↑(ll 1) - 6) * c 1 ^ 2 + (2 * ↑(ll 2) - 6) * c 2 ^ 2 + (2 * ↑(ll 3) - 6) * c 3 ^ 2) ≤ av (La f * f)
  linarith
def dot (x y:Space):ℝ := x 0*y 0+x 1*y 1+x 2*y 2
lemma doti (x y):dot x y=inner ℝ x y := by simp [dot,PiLp.inner_apply,Fin.sum_univ_three,mul_comm]
lemma mom (e:Sp) (n:ℕ):∫ w,dot e w.1^n ∂sg=(∫ t in (-1:ℝ)..1,t^n)/2 := by
  obtain ⟨t,ht⟩:∃ t:VS,t=e.1 0•XX 0+e.1 1•XX 1+e.1 2•XX 2 := ⟨_,rfl⟩
  have l:La t=(2:ℝ)•t := by simp [ht,LaX,smul_comm (2:ℝ)]
  have g (w:Sp):∑ k,(Lr k t).1 w^2=1-t.1 w^2 := by
    simp [ht,Fin.sum_univ_three,LX]
    --> ⊢ (-((↑e).ofLp 1 * (↑w).ofLp 2) + (↑e).ofLp 2 * (↑w).ofLp 1) ^ 2 + ((↑e).ofLp 0 * (↑w).ofLp 2 + -((↑e).ofLp 2 * (↑w).ofLp 0)) ^ 2 + (-((↑e).ofLp 0 * (↑w).ofLp 1) + (↑e).ofLp 1 * (↑w).ofLp 0) ^ 2 = 1 - ((↑e).ofLp 0 * (↑w).ofLp 0 + (↑e).ofLp 1 * (↑w).ofLp 1 + (↑e).ofLp 2 * (↑w).ofLp 2) ^ 2
    linear_combination (w.1 0^2+w.1 1^2+w.1 2^2)*ssq e+ssq w
  rw [show ∫ w,dot e w.1^n ∂sg=av (t^n) by simp [avd,ht,dot],integral_pow]
  --> ⊢ av (t ^ n) = (1 ^ (n + 1) - (-1) ^ (n + 1)) / (↑n + 1) / 2
  induction n using Nat.twoStepInduction with
  --> ⊢ av (t ^ 0) = (1 ^ (0 + 1) - (-1) ^ (0 + 1)) / (↑0 + 1) / 2
  | zero => simp
  --> ⊢ av (t ^ 1) = (1 ^ (1 + 1) - (-1) ^ (1 + 1)) / (↑1 + 1) / 2
  | one => simp [ht,avX]
  | more n ih _ =>
    --> ih : av (t ^ n) = (1 ^ (n + 1) - (-1) ^ (n + 1)) / (↑n + 1) / 2
    --> a✝ : av (t ^ (n + 1)) = (1 ^ (n + 1 + 1) - (-1) ^ (n + 1 + 1)) / (↑(n + 1) + 1) / 2
    --> ⊢ av (t ^ (n + 2)) = (1 ^ (n + 2 + 1) - (-1) ^ (n + 2 + 1)) / (↑(n + 2) + 1) / 2
    have h := ibp t (t^(n+1))
    --> h : av (La t * t ^ (n + 1)) = ∑ k, av ((Lr k) t * (Lr k) (t ^ (n + 1)))
    rw [←map_sum,avc (f:=∑ k,_) (g:=((n:ℝ)+1)•(t^n-t^(n+2))) (fun w=>by
      --> h : av (La t * t ^ (n + 1)) = av (∑ x, (Lr x) t * (Lr x) (t ^ (n + 1)));  w : ↑Sp
      --> ⊢ ↑(∑ k, (Lr k) t * (Lr k) (t ^ (n + 1))) ↑w = ↑((↑n + 1) • (t ^ n - t ^ (n + 2))) ↑w
      have := g w
      --> this : ∑ k, ↑((Lr k) t) ↑w ^ 2 = 1 - ↑t ↑w ^ 2
      simp [Fin.sum_univ_three] at this ⊢
      --> this : ↑((Lr 0) t) ↑w ^ 2 + ↑((Lr 1) t) ↑w ^ 2 + ↑((Lr 2) t) ↑w ^ 2 = 1 - ↑t ↑w ^ 2
      --> ⊢ ↑((Lr 0) t) ↑w * ((↑n + 1) * (↑t ↑w ^ n * ↑((Lr 0) t) ↑w)) + ↑((Lr 1) t) ↑w * ((↑n + 1) * (↑t ↑w ^ n * ↑((Lr 1) t) ↑w)) + ↑((Lr 2) t) ↑w * ((↑n + 1) * (↑t ↑w ^ n * ↑((Lr 2) t) ↑w)) = (↑n + 1) * (↑t ↑w ^ n - ↑t ↑w ^ (n + 2))
      linear_combination (n+1)*t.1 w^n*this),l,smul_mul_assoc,←pow_succ'] at h
    --> h : av (2 • t ^ (n + 1 + 1)) = av ((↑n + 1) • (t ^ n - t ^ (n + 2)))
    simp only [map_smul,map_sub,ih,smul_eq_mul,one_pow] at h ⊢
    --> h : 2 * av (t ^ (n + 1 + 1)) = (↑n + 1) * ((1 - (-1) ^ (n + 1)) / (↑n + 1) / 2 - av (t ^ (n + 2)))
    --> ⊢ av (t ^ (n + 2)) = (1 - (-1) ^ (n + 2 + 1)) / (↑(n + 2) + 1) / 2
    push_cast;field_simp at h ⊢
    --> h : 2 ^ 2 * av (t ^ (n + 1 + 1)) = 1 - (-1) ^ (n + 1) - 2 * av (t ^ (n + 1 + 1)) * (↑n + 1)
    --> ⊢ 2 * av (t ^ (n + 1 + 1)) * (↑n + 2 + 1) = 1 - (-1) ^ (n + 2 + 1)
    linear_combination h
lemma dotm (e w:Sp):dot e w∈Set.Icc (-1:ℝ) 1 := by
  simpa [doti,abs_le] using abs_real_inner_le_norm e.1 w.1
lemma hat (e:Sp) {f:ℝ→ℝ} (h:ContinuousOn f (Set.Icc (-1) 1)):∫ w,f (dot e w.1) ∂sg=(∫ t in (-1:ℝ)..1,f t)/2 := by
  have c:Continuous fun w:Sp=>dot e w := by unfold dot;/-> ⊢ Continuous fun w => (↑e).ofLp 0 * (↑w).ofLp 0 + (↑e).ofLp 1 * (↑w).ofLp 1 + (↑e).ofLp 2 * (↑w).ofLp 2 -/ fun_prop
  have k (p:Polynomial ℝ):∫ w,p.eval (dot e w.1) ∂sg=(∫ t in (-1:ℝ)..1,p.eval t)/2 := by
    induction p using Polynomial.induction_on' with
    | add p q a b =>
      --> q : Polynomial ℝ
      --> a : ∫ (w : ↑Sp), Polynomial.eval (dot ↑e ↑w) p ∂sg = (∫ (t : ℝ) in -1..1, Polynomial.eval t p) / 2
      --> b : ∫ (w : ↑Sp), Polynomial.eval (dot ↑e ↑w) q ∂sg = (∫ (t : ℝ) in -1..1, Polynomial.eval t q) / 2
      --> ⊢ ∫ (w : ↑Sp), Polynomial.eval (dot ↑e ↑w) (p + q) ∂sg = (∫ (t : ℝ) in -1..1, Polynomial.eval t (p + q)) / 2
      simp only [Polynomial.eval_add]
      --> ⊢ ∫ (w : ↑Sp), Polynomial.eval (dot ↑e ↑w) p + Polynomial.eval (dot ↑e ↑w) q ∂sg = (∫ (t : ℝ) in -1..1, Polynomial.eval t p + Polynomial.eval t q) / 2
      rw [integral_add (by sint) (by sint),a,b,intervalIntegral.integral_add (p.continuous.intervalIntegrable _ _) (q.continuous.intervalIntegrable _ _),add_div]
    --> n : ℕ;  a : ℝ
    --> ⊢ ∫ (w : ↑Sp), Polynomial.eval (dot ↑e ↑w) ((Polynomial.monomial n) a) ∂sg = (∫ (t : ℝ) in -1..1, Polynomial.eval t ((Polynomial.monomial n) a)) / 2
    | monomial n a => simp [integral_const_mul,mom,mul_div_assoc]
  apply eq_of_forall_dist_le;intro ε he
  --> ε : ℝ;  he : ε > 0  ⊢ dist (∫ (w : ↑Sp), f (dot ↑e ↑w) ∂sg) ((∫ (t : ℝ) in -1..1, f t) / 2) ≤ ε
  obtain ⟨p,hp⟩ := exists_polynomial_near_of_continuousOn _ _ f h (ε/2) (by positivity)
  --> p : Polynomial ℝ;  hp : ∀ x ∈ Set.Icc (-1) 1, |Polynomial.eval x p - f x| < ε / 2
  have a := norm_integral_le_of_norm_le_const (μ:=sg) (f:=fun w=>p.eval (dot e w.1)-f (dot e w.1)) (.of_forall fun w=>(hp _ (dotm e w)).le)
  --> a : ‖∫ (x : ↑Sp), Polynomial.eval (dot ↑e ↑x) p - f (dot ↑e ↑x) ∂sg‖ ≤ ε / 2 * sg.real Set.univ
  have b := intervalIntegral.norm_integral_le_of_norm_le_const (a:=-1) (b:=1) (f:=fun t=>p.eval t-f t) (fun t ht=>(hp t (by simpa using Set.uIoc_subset_uIcc ht)).le)
  --> b : ‖∫ (x : ℝ) in -1..1, Polynomial.eval x p - f x‖ ≤ ε / 2 * |1 - -1|
  rw [integral_sub (by sint) (by exact si (h.comp_continuous c (dotm e))),k] at a
  --> a : ‖(∫ (t : ℝ) in -1..1, Polynomial.eval t p) / 2 - ∫ (a : ↑Sp), f (dot ↑e ↑a) ∂sg‖ ≤ ε / 2 * sg.real Set.univ
  rw [intervalIntegral.integral_sub (p.continuous.intervalIntegrable _ _) (h.intervalIntegrable_of_Icc (by simp))] at b
  --> b : ‖(∫ (x : ℝ) in -1..1, Polynomial.eval x p) - ∫ (x : ℝ) in -1..1, f x‖ ≤ ε / 2 * |1 - -1|
  norm_num [Real.dist_eq,abs_le] at a b ⊢
  --> a : ∫ (a : ↑Sp), f (dot ↑e ↑a) ∂sg ≤ … + ε / 2 ∧ (∫ (t : ℝ) in -1..1, Polynomial.eval t p) / 2 ≤ ε / 2 + ∫ (a : ↑Sp), f (dot ↑e ↑a) ∂sg
  --> b : ∫ (x : ℝ) in -1..1, f x ≤ … + ε ∧ ∫ (x : ℝ) in -1..1, Polynomial.eval x p ≤ ε + ∫ (x : ℝ) in -1..1, f x
  --> ⊢ (∫ (t : ℝ) in -1..1, f t) / 2 ≤ ∫ (w : ↑Sp), f (dot ↑e ↑w) ∂sg + ε ∧ ∫ (w : ↑Sp), f (dot ↑e ↑w) ∂sg ≤ ε + (∫ (t : ℝ) in -1..1, f t) / 2
  constructor <;> linarith [a.1,a.2,b.1,b.2]
def kl (l:ℕ) (r q:ℝ):ℝ := if l=0 then 1/r else if l=1 then q^2/(3*r) else q^2*r/3+2*q^4/(15*r)
lemma ioo {R:ℝ} (h:0 ≤ R) (f:ℝ→ℝ):∫ r in Set.Ioo 0 R,f r=∫ r in 0..R,f r := by
  rw [intervalIntegral.integral_of_le h,integral_Ioc_eq_integral_Ioo]
lemma shell {x:Space} (hx:0<‖x‖) {q:ℝ} (hq:0<q) {f:ℝ→ℝ} (c:Continuous f):∫ w,f ‖x-q•w.1‖ ∂sg=(∫ s in |‖x‖-q|..‖x‖+q,s*f s)/(2*‖x‖*q) := by
  let e:Sp := ⟨‖x‖⁻¹•x,by simp [norm_smul,hx.ne']⟩
  have a (w:Sp):‖x-q•w.1‖=√(‖x‖^2+q^2-2*‖x‖*q*dot e w) := by
    rw [←Real.sqrt_sq (norm_nonneg (x-_)),norm_sub_sq_real];congr 1
    --> ⊢ ‖x‖ ^ 2 - 2 * inner ℝ x (q • ↑w) + ‖q • ↑w‖ ^ 2 = ‖x‖ ^ 2 + q ^ 2 - 2 * ‖x‖ * q * dot ↑e ↑w
    simp [doti,e,inner_smul_left,inner_smul_right,norm_smul];field_simp;/-> ⊢ ‖x‖ ^ 2 - 2 * q * inner ℝ x ↑w + q ^ 2 = ‖x‖ ^ 2 + q ^ 2 - 2 * q * inner ℝ x ↑w -/ ring
  simp only [a]
  --> ⊢ ∫ (w : ↑Sp), f √(‖x‖ ^ 2 + q ^ 2 - 2 * ‖x‖ * q * dot ↑e ↑w) ∂sg = …
  rw [hat e (f:=fun t=>f √(‖x‖^2+q^2-2*‖x‖*q*t)) (Continuous.continuousOn (by fun_prop)),intervalIntegral.integral_comp_sub_mul (fun t=>f √t) (by positivity)]
  --> ⊢ ((2 * ‖x‖ * q)⁻¹ • ∫ (x : ℝ) in ‖x‖ ^ 2 + q ^ 2 - 2 * ‖x‖ * q * 1..‖x‖ ^ 2 + q ^ 2 - 2 * ‖x‖ * q * -1, f √x) / 2 = …
  have b := intervalIntegral.integral_comp_mul_deriv (a:=|‖x‖-q|) (b:=‖x‖+q) (g:=fun t=>f √t) (fun s _=>hasDerivAt_pow 2 s) (by fun_prop) (by fun_prop)
  --> b : ∫ (x : ℝ) in |‖x‖ - q|..‖x‖ + q, ((fun t => f √t) ∘ fun x => x ^ 2) x * (↑2 * x ^ (2 - 1)) = ∫ (x : ℝ) in |‖x‖ - q| ^ 2..(‖x‖ + q) ^ 2, f √x
  rw [intervalIntegral.integral_congr (g:=fun s=>2*(s*f s)) (fun s hs=>by
    --> s : ℝ;  hs : s ∈ Set.uIcc |‖x‖ - q| (‖x‖ + q)
    --> ⊢ ((fun t => f √t) ∘ fun x => x ^ 2) s * (↑2 * s ^ (2 - 1)) = (fun s => 2 * (s * f s)) s
    have:0 ≤ s := le_trans (by positivity) hs.1
    simp [Real.sqrt_sq this];ring),intervalIntegral.integral_const_mul,sq_abs] at b
  --> b : 2 * ∫ (x : ℝ) in |‖x‖ - q|..‖x‖ + q, x * f x = ∫ (x : ℝ) in (‖x‖ - q) ^ 2..(‖x‖ + q) ^ 2, f √x
  rw [show ‖x‖^2+q^2-2*‖x‖*q*1=(‖x‖-q)^2 by ring,show ‖x‖^2+q^2-2*‖x‖*q*(-1)=(‖x‖+q)^2 by ring,←b,smul_eq_mul];/-> ⊢ (2 * ‖x‖ * q)⁻¹ * (2 * ∫ (x : ℝ) in |‖x‖ - q|..‖x‖ + q, x * f x) / 2 = … -/ ring
lemma multi {x:Space} {q:ℝ} (hq:0<q) (h:q<‖x‖) {l} (hl:l<3):∫ w,dot x (q•w.1)^l/‖x-q•w.1‖ ∂sg=kl l ‖x‖ q := by
  have hx := hq.trans h
  --> hx : 0 < ‖x‖
  have p := sub_pos.2 h
  --> p : 0 < ‖x‖ - q
  have k := shell hx hq (f:=fun s=>((‖x‖^2+q^2-s^2)/2)^l/max s (‖x‖-q)) (Continuous.div (by fun_prop) (by fun_prop) fun s=>by positivity)
  --> k : ∫ (w : ↑Sp), ((‖x‖ ^ 2 + q ^ 2 - ‖x - q • ↑w‖ ^ 2) / 2) ^ l / max ‖x - q • ↑w‖ (‖x‖ - q) ∂sg = (∫ (s : ℝ) in |‖x‖ - q|..‖x‖ + q, s * (((‖x‖ ^ 2 + q ^ 2 - s ^ 2) / 2) ^ l / max s (‖x‖ - q))) / (2 * ‖x‖ * q)
  refine Eq.trans ?_ (k.trans ?_)
  --> ⊢ … = ∫ (w : ↑Sp), ((‖x‖ ^ 2 + q ^ 2 - ‖x - q • ↑w‖ ^ 2) / 2) ^ l / max ‖x - q • ↑w‖ (‖x‖ - q) ∂sg
  · congr 1;ext w
    --> w : ↑Sp  ⊢ dot x (q • ↑w) ^ l / ‖x - q • ↑w‖ = …
    have n:‖q•w.1‖=q := by simp [norm_smul,hq.le]
    rw [max_eq_left (by simpa only [n] using norm_sub_norm_le x (q•w.1)),norm_sub_sq_real,n,doti];congr 2;/-> ⊢ inner ℝ x (q • ↑w) = (‖x‖ ^ 2 + q ^ 2 - (‖x‖ ^ 2 - 2 * inner ℝ x (q • ↑w) + q ^ 2)) / 2 -/ ring
  --> ⊢ (∫ (s : ℝ) in |‖x‖ - q|..‖x‖ + q, s * (((‖x‖ ^ 2 + q ^ 2 - s ^ 2) / 2) ^ l / max s (‖x‖ - q))) / (2 * ‖x‖ * q) = kl l ‖x‖ q
  generalize ‖x‖=r at *
  --> r : ℝ;  h : q < r;  hx : 0 < r;  p : 0 < r - q
  --> k : ∫ (w : ↑Sp), ((r ^ 2 + q ^ 2 - ‖x - q • ↑w‖ ^ 2) / 2) ^ l / max ‖x - q • ↑w‖ (r - q) ∂sg = (∫ (s : ℝ) in |r - q|..r + q, s * (((r ^ 2 + q ^ 2 - s ^ 2) / 2) ^ l / max s (r - q))) / (2 * r * q)
  --> ⊢ (∫ (s : ℝ) in |r - q|..r + q, s * (((r ^ 2 + q ^ 2 - s ^ 2) / 2) ^ l / max s (r - q))) / (2 * r * q) = kl l r q
  rw [abs_of_pos p,intervalIntegral.integral_congr (g:=fun s=>((r^2+q^2-s^2)/2)^l) (fun s hs=>by
    --> s : ℝ;  hs : s ∈ Set.uIcc (r - q) (r + q)
    --> ⊢ s * (((r ^ 2 + q ^ 2 - s ^ 2) / 2) ^ l / max s (r - q)) = (fun s => ((r ^ 2 + q ^ 2 - s ^ 2) / 2) ^ l) s
    rw [Set.uIcc_of_le (by linarith)] at hs
    --> hs : s ∈ Set.Icc (r - q) (r + q)
    have := p.trans_le hs.1
    --> this : 0 < s
    simp only [max_eq_left hs.1];/-> ⊢ s * (((r ^ 2 + q ^ 2 - s ^ 2) / 2) ^ l / s) = ((r ^ 2 + q ^ 2 - s ^ 2) / 2) ^ l -/ field_simp)]
  --> ⊢ (∫ (x : ℝ) in r - q..r + q, ((r ^ 2 + q ^ 2 - x ^ 2) / 2) ^ l) / (2 * r * q) = kl l r q
  interval_cases l <;> simp (disch:=apply Continuous.intervalIntegrable;fun_prop) only [pow_zero,pow_one,div_pow,sub_sq,←pow_mul,intervalIntegral.integral_div,intervalIntegral.integral_add,intervalIntegral.integral_sub,intervalIntegral.integral_const,intervalIntegral.integral_const_mul,integral_pow] <;> norm_num [kl] <;> field_simp <;> ring
lemma inner0 {x:Space} {q:ℝ} (h:‖x‖<q):∫ w,1/‖x-q•w.1‖ ∂sg=1/q := by
  have hq := (norm_nonneg x).trans_lt h
  --> hq : 0 < q
  have n (w:Sp):‖q•w.1‖=q := by simp [norm_smul,hq.le]
  by_cases z:x=0
  --> z : x = 0
  · simp [z,n]
  --> z : ¬x = 0
  have hx := norm_pos_iff.2 z
  --> hx : 0 < ‖x‖
  have p := sub_pos.2 h
  --> p : 0 < q - ‖x‖
  have k := shell hx hq (f:=fun s=>1/max s (q-‖x‖)) (Continuous.div (by fun_prop) (by fun_prop) fun s=>by positivity)
  --> k : ∫ (w : ↑Sp), 1 / max ‖x - q • ↑w‖ (q - ‖x‖) ∂sg = (∫ (s : ℝ) in |‖x‖ - q|..‖x‖ + q, s * (1 / max s (q - ‖x‖))) / (2 * ‖x‖ * q)
  refine Eq.trans ?_ (k.trans ?_)
  --> ⊢ ∫ (w : ↑Sp), 1 / ‖x - q • ↑w‖ ∂sg = ∫ (w : ↑Sp), 1 / max ‖x - q • ↑w‖ (q - ‖x‖) ∂sg
  · congr 1;ext w
    --> w : ↑Sp  ⊢ 1 / ‖x - q • ↑w‖ = 1 / max ‖x - q • ↑w‖ (q - ‖x‖)
    rw [max_eq_left (by simpa only [n,norm_sub_rev] using norm_sub_norm_le (q•w.1) x)]
  --> ⊢ (∫ (s : ℝ) in |‖x‖ - q|..‖x‖ + q, s * (1 / max s (q - ‖x‖))) / (2 * ‖x‖ * q) = 1 / q
  rw [abs_sub_comm,abs_of_pos p,intervalIntegral.integral_congr (g:=fun s=>1) (fun s hs=>by
    --> s : ℝ;  hs : s ∈ Set.uIcc (q - ‖x‖) (‖x‖ + q)  ⊢ s * (1 / max s (q - ‖x‖)) = (fun s => 1) s
    rw [Set.uIcc_of_le (by linarith)] at hs
    --> hs : s ∈ Set.Icc (q - ‖x‖) (‖x‖ + q)
    have := p.trans_le hs.1
    --> this : 0 < s
    simp only [max_eq_left hs.1];/-> ⊢ s * (1 / s) = 1 -/ field_simp)]
  --> ⊢ (∫ (x : ℝ) in q - ‖x‖..‖x‖ + q, 1) / (2 * ‖x‖ * q) = 1 / q
  simp;field_simp;/-> ⊢ ‖x‖ + q - (q - ‖x‖) = ‖x‖ * 2 -/ ring
lemma cb {f:Space→ℝ} (h:Continuous f) (R):IntegrableOn f (Metric.ball 0 R) := (h.continuousOn.integrableOn_compact (isCompact_closedBall _ _)).mono_set Metric.ball_subset_closedBall
def BI (f:Space→ℝ):Prop := Integrable f ∧ ∃ C,∀ x,‖f x‖ ≤ C
lemma BI.pot {f} (h:BI f):∃ C,∀ x,Integrable (fun y=>f y/‖x-y‖) ∧ ∫ y,‖f y/‖x-y‖‖ ≤ C := by
  obtain ⟨i,C,c⟩ := h
  --> i : Integrable f volume;  C : ℝ;  c : ∀ (x : Space), ‖f x‖ ≤ C
  let k := (Metric.ball (0:Space) 1).indicator fun y=>‖y‖⁻¹
  have ik:Integrable k := (integrableOn_ball_of_norm_le_rpow (by simp) (C:=1) (α:=1) (by simp) (.of_forall fun x=>by simp [Real.rpow_neg_one]) (Measurable.aestronglyMeasurable (by fun_prop))).integrable_indicator measurableSet_ball
  refine ⟨C*(∫ y,k y)+∫ y,‖f y‖,fun x=>?_⟩
  --> x : Space  ⊢ … ∧ ∫ (y : Space), ‖f y / ‖x - y‖‖ ≤ (C * ∫ (y : Space), k y) + ∫ (y : Space), ‖f y‖
  have b y:‖f y/‖x-y‖‖ ≤ C*k (x-y)+‖f y‖ := by
    simp only [k,Set.indicator,mem_ball_zero_iff,norm_div,norm_norm]
    --> ⊢ ‖f y‖ / ‖x - y‖ ≤ (C * if ‖x - y‖ < 1 then ‖x - y‖⁻¹ else 0) + ‖f y‖
    split_ifs with h
    --> h : ‖x - y‖ < 1  ⊢ ‖f y‖ / ‖x - y‖ ≤ C * ‖x - y‖⁻¹ + ‖f y‖
    · exact le_add_of_le_of_nonneg (div_le_div_of_nonneg_right (c y) (norm_nonneg _)) (norm_nonneg _)
    --> h : ¬‖x - y‖ < 1  ⊢ ‖f y‖ / ‖x - y‖ ≤ C * 0 + ‖f y‖
    · simpa using div_le_self (norm_nonneg (f y)) (not_lt.1 h)
  have j := (ik.comp_sub_left x).const_mul C
  --> j : Integrable (fun x_1 => C * k (x - x_1)) volume
  have m:Integrable (fun y=>f y/‖x-y‖) := (j.add i.norm).mono' (i.aemeasurable.div (by fun_prop)).aestronglyMeasurable (.of_forall b)
  refine ⟨m,(integral_mono m.norm (j.add i.norm) b).trans_eq ?_⟩
  --> ⊢ ∫ (x_1 : Space), ((fun x_2 => C * k (x - x_2)) + fun a => ‖f a‖) x_1 = …
  rw [integral_add' j i.norm,integral_const_mul,integral_sub_left_eq_self]
lemma BI.two {f g} (h:BI f) (k:BI g):Integrable (fun p:Space×Space=>f p.1*(g p.2/‖p.1-p.2‖)) (volume.prod volume) := by
  obtain ⟨C,c⟩ := k.pot
  --> C : ℝ
  --> c : ∀ (x : Space), Integrable (fun y => g y / ‖x - y‖) volume ∧ ∫ (y : Space), ‖g y / ‖x - y‖‖ ≤ C
  have m:AEStronglyMeasurable (fun p:Space×Space=>f p.1*(g p.2/‖p.1-p.2‖)) (volume.prod volume) := h.1.1.comp_fst.mul (k.1.1.comp_snd.aemeasurable.div (by fun_prop)).aestronglyMeasurable
  refine (integrable_prod_iff m).2 ⟨.of_forall fun x=>(c x).1.const_mul (f x),(h.1.norm.mul_const C).mono' m.norm.integral_prod_right' (.of_forall fun x=>?_)⟩
  --> x : Space  ⊢ ‖∫ (y : Space), ‖f (x, y).1 * (g (x, y).2 / ‖(x, y).1 - (x, y).2‖)‖‖ ≤ ‖f x‖ * C
  rw [Real.norm_of_nonneg (by positivity)]
  --> ⊢ ∫ (y : Space), ‖f (x, y).1 * (g (x, y).2 / ‖(x, y).1 - (x, y).2‖)‖ ≤ ‖f x‖ * C
  simp only [norm_mul,integral_const_mul];gcongr;/-> ⊢ ∫ (a : Space), ‖g a / ‖x - a‖‖ ≤ C -/ exact (c x).2
def Co (f g:Space→ℝ):ℝ := ∫ p:Space×Space,f p.1*(g p.2/‖p.1-p.2‖) ∂(volume.prod volume)
lemma Co1 {f g} (h:BI f) (k:BI g):Co f g=∫ x,f x*∫ y,g y/‖x-y‖ := by
  rw [Co,integral_prod _ (h.two k)];/-> ⊢ ∫ (x : Space) (y : Space), f (x, y).1 * (g (x, y).2 / ‖(x, y).1 - (x, y).2‖) = … -/ simp only [integral_const_mul]
lemma Cos (f g):Co f g=Co g f := by
  rw [Co,←integral_prod_swap];congr 1;ext p;simp [norm_sub_rev p.2];/-> p : Space × Space  ⊢ f p.2 * (g p.1 / ‖p.1 - p.2‖) = g p.1 * (f p.2 / ‖p.1 - p.2‖) -/ ring
lemma BI.sh {f} (h:BI f) (c:Space):BI fun x=>f (x-c) := ⟨h.1.comp_sub_right c,h.2.imp fun _ k _=>k _⟩
lemma Co2 {f g} (h:BI f) (k:BI g) (a b):Co (fun x=>f (x-a)) (fun x=>g (x-b))=∫ x,f x*∫ y,g y/‖(x-(b-a))-y‖ := by
  rw [Co1 (h.sh a) (k.sh b),←integral_add_right_eq_self _ a];congr 1;ext x
  --> x : Space
  --> ⊢ f (x + a - a) * ∫ (y : Space), g (y - b) / ‖x + a - y‖ = f x * ∫ (y : Space), g y / ‖x - (b - a) - y‖
  rw [←integral_add_right_eq_self _ b];simp only [add_sub_cancel_right];congr 2;ext y;congr 2;/-> y : Space  ⊢ x + a - (y + b) = x - (b - a) - y -/ abel
def cut (R:ℝ) (f:Space→ℝ) (x:Space):ℝ := if ‖x‖<R then f x else 0
lemma cute (R f):cut R f=(Metric.ball 0 R).indicator f := by ext x;/-> x : Space  ⊢ cut R f x = (Metric.ball 0 R).indicator f x -/ simp [cut,Set.indicator]
lemma cutB {f} (h:Continuous f) (R):BI (cut R f) := by
  refine ⟨cute R f ▸ (cb h R).integrable_indicator measurableSet_ball,?_⟩
  --> ⊢ ∃ C, ∀ (x : Space), ‖cut R f x‖ ≤ C
  obtain ⟨C,c⟩ := (isCompact_closedBall (0:Space) R).exists_bound_of_continuousOn h.continuousOn
  --> C : ℝ;  c : ∀ x ∈ Metric.closedBall 0 R, ‖f x‖ ≤ C
  refine ⟨max C 0,fun x=>?_⟩
  --> x : Space  ⊢ ‖cut R f x‖ ≤ max C 0
  unfold cut;split_ifs with k
  --> k : ‖x‖ < R  ⊢ ‖f x‖ ≤ max C 0
  · exact le_max_of_le_left (c x (by simpa using k.le))
  --> k : ¬‖x‖ < R  ⊢ ‖0‖ ≤ max C 0
  · simp
lemma cutm (R f) (g:Space→ℝ):∫ x,cut R f x*g x=∫ x in Metric.ball 0 R,f x*g x := by
  rw [←integral_indicator measurableSet_ball,←cute];/-> ⊢ ∫ (x : Space), cut R f x * g x = ∫ (x : Space), cut R (fun x => f x * g x) x -/ simp [cut]
lemma pol {F:Space→ℝ} (i:Integrable F) {R:ℝ} (h:0 ≤ R) (z:∀ x,¬‖x‖<R→F x=0) {g:ℝ→ℝ} (e:∀ r,0<r → r<R → r^2*∫ w,F (r•w.1) ∂sg=g r):∫ x,F x=kap*∫ r in 0..R,g r := by
  rw [←setIntegral_eq_integral_of_forall_compl_eq_zero (s:=Metric.ball 0 R) (by simpa using z),polar i.integrableOn,←ioo h,setIntegral_congr_fun measurableSet_Ioo fun r h=>e r h.1 h.2]
lemma nw {r:ℝ} (h:0<r) (w:Sp):‖r•w.1‖=r := by simp [norm_smul,h.le]
lemma cdiv {f:Space→ℝ} (h:Continuous f) (R) (x:Space):Integrable fun y=>cut R f y/‖x-y‖ := ((cutB h R).pot.choose_spec x).1
lemma newton {f:ℝ→ℝ} (c:Continuous f) {R:ℝ} (h:0 ≤ R) {x:Space} (hx:R ≤ ‖x‖) {l} (hl:l<3):∫ y,cut R (fun y=>f ‖y‖*dot x y^l) y/‖x-y‖=kap*∫ q in 0..R,q^2*(f q*kl l ‖x‖ q) := by
  apply pol (cdiv (by unfold dot;fun_prop) R x) h (fun y h=>by simp [cut,h])
  --> ⊢ ∀ (r : ℝ), 0 < r → r < R → r ^ 2 * ∫ (w : ↑Sp), cut R (fun y => f ‖y‖ * dot x y ^ l) (r • ↑w) / ‖x - r • ↑w‖ ∂sg = r ^ 2 * (f r * kl l ‖x‖ r)
  intro r a b
  --> r : ℝ;  a : 0 < r;  b : r < R
  simp only [cut,nw a,if_pos b,mul_div_assoc,integral_const_mul,multi a (b.trans_le hx) hl]
def bl (a:ℝ) := cut a fun _=>3/(kap*a^3)
lemma blB (a):BI (bl a) := cutB continuous_const a
def vb (b r:ℝ):ℝ := (3*(max b r)^2-r^2)/(2*(max b r)^3)
lemma vbc {b} (h:0<b):Continuous (vb b) := Continuous.div (by fun_prop) (by fun_prop) fun _=>by positivity
lemma vbo {b r} (h:0<b) (k:b ≤ r):vb b r=1/r := by
  have := h.trans_le k
  --> this : 0 < r
  rw [vb,max_eq_right k];field_simp;/-> ⊢ 3 - 1 = 2 -/ ring
lemma blv {b} (h:0<b) (x:Space):∫ y,bl b y/‖x-y‖=vb b ‖x‖ := by
  have := kap0
  --> this : 0 < kap
  rcases le_total b ‖x‖ with k|k
  --> k : b ≤ ‖x‖
  · have e := newton (f:=fun _=>3/(kap*b^3)) continuous_const h.le k (l:=0) (by simp)
    --> e : ∫ (y : Space), cut b (fun y => 3 / (kap * b ^ 3) * dot x y ^ 0) y / ‖x - y‖ = kap * ∫ (q : ℝ) in 0..b, q ^ 2 * (3 / (kap * b ^ 3) * kl 0 ‖x‖ q)
    simp [kl] at e
    --> e : ∫ (y : Space), cut b (fun y => 3 / (kap * b ^ 3)) y / ‖x - y‖ = kap * (b ^ 3 / (2 + 1) * (3 / (kap * b ^ 3) * ‖x‖⁻¹))
    rw [bl,e,vbo h k];field_simp;/-> ⊢ 3 / ‖x‖ = (2 + 1) / ‖x‖ -/ ring
  --> k : ‖x‖ ≤ b
  have i:IntegrableOn (fun y=>3/(kap*b^3)*(1/‖x-y‖)) (Metric.ball 0 b) := (cdiv (f:=fun _=>3/(kap*b^3)) continuous_const b x).integrableOn.congr_fun (fun y h=>by simp [cute,h,div_eq_mul_inv]) measurableSet_ball
  simp only [div_eq_mul_one_div (bl b _)]
  --> ⊢ ∫ (y : Space), bl b y * (1 / ‖x - y‖) = vb b ‖x‖
  rw [bl,cutm,polar i,ioo h.le]
  --> ⊢ kap * ∫ (r : ℝ) in 0..b, r ^ 2 * ∫ (w : ↑Sp), 3 / (kap * b ^ 3) * (1 / ‖x - r • ↑w‖) ∂sg = vb b ‖x‖
  simp only [integral_const_mul,mul_left_comm (_^2),intervalIntegral.integral_const_mul]
  --> ⊢ kap * (3 / (kap * b ^ 3) * ∫ (x_1 : ℝ) in 0..b, x_1 ^ 2 * ∫ (a : ↑Sp), 1 / ‖x - x_1 • ↑a‖ ∂sg) = vb b ‖x‖
  have a:Set.EqOn (fun r:ℝ=>r^2/‖x‖) (fun r=>r^2*∫ w,1/‖x-r•w.1‖ ∂sg) (Set.uIoo 0 ‖x‖) := fun r hr=>by
    --> r : ℝ;  hr : r ∈ Set.uIoo 0 ‖x‖
    --> ⊢ (fun r => r ^ 2 / ‖x‖) r = (fun r => r ^ 2 * ∫ (w : ↑Sp), 1 / ‖x - r • ↑w‖ ∂sg) r
    rw [Set.uIoo_of_le (norm_nonneg _)] at hr
    --> hr : r ∈ Set.Ioo 0 ‖x‖
    have := multi hr.1 hr.2 (l:=0) (by simp)
    --> this : ∫ (w : ↑Sp), dot x (r • ↑w) ^ 0 / ‖x - r • ↑w‖ ∂sg = kl 0 ‖x‖ r
    simp [kl] at this;/-> this : ∫ (w : ↑Sp), ‖x - r • ↑w‖⁻¹ ∂sg = ‖x‖⁻¹ -/ simp [this,div_eq_mul_inv]
  have c:Set.EqOn (fun r:ℝ=>r) (fun r=>r^2*∫ w,1/‖x-r•w.1‖ ∂sg) (Set.uIoo ‖x‖ b) := fun r hr=>by
    --> r : ℝ;  hr : r ∈ Set.uIoo ‖x‖ b
    --> ⊢ (fun r => r) r = (fun r => r ^ 2 * ∫ (w : ↑Sp), 1 / ‖x - r • ↑w‖ ∂sg) r
    rw [Set.uIoo_of_le k] at hr
    --> hr : r ∈ Set.Ioo ‖x‖ b
    simp only [inner0 hr.1];/-> ⊢ r = r ^ 2 * (1 / r) -/ field_simp
  rw [←intervalIntegral.integral_add_adjacent_intervals ((Continuous.intervalIntegrable (by fun_prop) _ _).congr_uIoo a) ((Continuous.intervalIntegrable (by fun_prop) _ _).congr_uIoo c),←intervalIntegral.integral_congr_uIoo a,←intervalIntegral.integral_congr_uIoo c]
  --> ⊢ kap * (3 / (kap * b ^ 3) * ((∫ (x_1 : ℝ) in 0..‖x‖, x_1 ^ 2 / ‖x‖) + ∫ (x : ℝ) in ‖x‖..b, x)) = vb b ‖x‖
  simp [vb,k];field_simp;/-> ⊢ 3 * (‖x‖ ^ 2 * 2 + (2 + 1) * (b ^ 2 - ‖x‖ ^ 2)) = (2 + 1) * (3 * b ^ 2 - ‖x‖ ^ 2) -/ ring
def Wb (a b:ℝ) (x y:Space) := Co (fun z=>bl a (z-x)) (fun z=>bl b (z-y))
lemma Wbs (a b x y):Wb a b x y=Wb b a y x := Cos _ _
lemma Wb1 {a b} (ha:0<a) (hb:0<b) (x y):Wb a b x y=3/a^3*∫ q in 0..a,q^2*∫ w,vb b ‖(y-x)-q•w.1‖ ∂sg := by
  have := vbc hb
  --> this : Continuous (vb b)
  have := kap0
  --> this : 0 < kap
  rw [Wb,Co2 (blB a) (blB b)];simp only [blv hb,norm_sub_rev _ (y-x)]
  --> ⊢ ∫ (x_1 : Space), bl a x_1 * vb b ‖y - x - x_1‖ = …
  rw [bl,cutm,integral_const_mul,polar (cb (by fun_prop) _),ioo ha.le];/-> ⊢ 3 / (kap * a ^ 3) * (kap * ∫ (r : ℝ) in 0..a, r ^ 2 * ∫ (w : ↑Sp), vb b ‖y - x - r • ↑w‖ ∂sg) = … -/ field_simp
lemma Wb2 {a b} (hb:0<b) (x y):Wb a b x y=∫ z,bl a z*vb b ‖(y-x)-z‖ := by
  rw [Wb,Co2 (blB a) (blB b)];/-> ⊢ ∫ (x_1 : Space), bl a x_1 * ∫ (y_1 : Space), bl b y_1 / ‖x_1 - (y - x) - y_1‖ = … -/ simp only [blv hb,norm_sub_rev _ (y-x)]
lemma bl0 {a} (h:0<a) (x):0 ≤ bl a x := by have := kap0;unfold bl cut;/-> this : 0 < kap  ⊢ 0 ≤ if ‖x‖ < a then (fun x => 3 / (kap * a ^ 3)) x else 0 -/ positivity
lemma vb0 {b} (h:0<b) (x:Space):0 ≤ vb b ‖x‖ := by
  rw [←blv h];/-> ⊢ 0 ≤ ∫ (y : Space), bl b y / ‖x - y‖ -/ exact integral_nonneg fun y=>div_nonneg (bl0 h y) (norm_nonneg _)
lemma vble {b r} (h:0<b) (k:0<r):vb b r ≤ 1/r := by
  rw [vb,div_le_div_iff₀ (by positivity) k]
  --> ⊢ (3 * max b r ^ 2 - r ^ 2) * r ≤ 1 * (2 * max b r ^ 3)
  have:0 ≤ (max b r-r)^2*(2*max b r+r) := by positivity
  linarith
lemma Wle {a b} (ha:0<a) (hb:0<b) {x y} (h:x≠y):Wb a b x y ≤ 1/‖x-y‖ := by
  rw [Wb2 hb,norm_sub_rev x]
  --> ⊢ ∫ (z : Space), bl a z * vb b ‖y - x - z‖ ≤ 1 / ‖y - x‖
  refine le_trans ?_ (vble ha (norm_pos_iff.2 (sub_ne_zero.2 h.symm)))
  --> ⊢ ∫ (z : Space), bl a z * vb b ‖y - x - z‖ ≤ vb a ‖y - x‖
  rw [←blv ha]
  --> ⊢ ∫ (z : Space), bl a z * vb b ‖y - x - z‖ ≤ ∫ (y_1 : Space), bl a y_1 / ‖y - x - y_1‖
  refine integral_mono_of_nonneg (.of_forall fun z=>mul_nonneg (bl0 ha z) (vb0 hb _)) (cdiv continuous_const _ _) ?_
  --> ⊢ (fun z => bl a z * vb b ‖y - x - z‖) ≤ᵐ[volume] fun y_1 => bl a y_1 / ‖y - x - y_1‖
  filter_upwards [Measure.ae_ne volume (y-x)] with z hz
  --> z : Space;  hz : z ≠ y - x  ⊢ bl a z * vb b ‖y - x - z‖ ≤ bl a z / ‖y - x - z‖
  rw [div_eq_mul_one_div];/-> ⊢ bl a z * vb b ‖y - x - z‖ ≤ bl a z * (1 / ‖y - x - z‖) -/ exact mul_le_mul_of_nonneg_left (vble hb (norm_pos_iff.2 (sub_ne_zero.2 hz.symm))) (bl0 ha z)
lemma Wfar {a b} (ha:0<a) (hb:0<b) {x y:Space} (h:a+b ≤ ‖x-y‖):Wb a b x y=1/‖x-y‖ := by
  rw [norm_sub_rev] at h ⊢
  --> h : a + b ≤ ‖y - x‖  ⊢ Wb a b x y = 1 / ‖y - x‖
  rw [Wb2 hb,←vbo ha (by linarith),←blv ha];congr 1;ext z
  --> z : Space  ⊢ bl a z * vb b ‖y - x - z‖ = bl a z / ‖y - x - z‖
  unfold bl cut;split_ifs
  --> h✝ : ‖z‖ < a
  --> ⊢ (fun x => 3 / (kap * a ^ 3)) z * vb b ‖y - x - z‖ = (fun x => 3 / (kap * a ^ 3)) z / ‖y - x - z‖
  · rw [vbo hb (by linarith [norm_sub_norm_le (y-x) z])];/-> ⊢ (fun x => 3 / (kap * a ^ 3)) z * (1 / ‖y - x - z‖) = (fun x => 3 / (kap * a ^ 3)) z / ‖y - x - z‖ -/ ring
  --> h✝ : ¬‖z‖ < a  ⊢ 0 * vb b ‖y - x - z‖ = 0 / ‖y - x - z‖
  · simp
lemma Wsame {a b} (ha:0<a) (h:a ≤ b) (x):Wb a b x x=w0 a b := by
  have hb := ha.trans_le h
  --> hb : 0 < b
  rw [Wb1 ha hb,intervalIntegral.integral_congr (g:=fun q=>q^2*(3/(2*b))-q^4/(2*b^3)) (fun q hq=>by
    --> q : ℝ;  hq : q ∈ Set.uIcc 0 a
    --> ⊢ q ^ 2 * ∫ (w : ↑Sp), vb b ‖x - x - q • ↑w‖ ∂sg = (fun q => q ^ 2 * (3 / (2 * b)) - q ^ 4 / (2 * b ^ 3)) q
    rw [Set.uIcc_of_le ha.le] at hq
    --> hq : q ∈ Set.Icc 0 a
    simp [norm_smul,abs_of_nonneg hq.1,vb,hq.2.trans h];field_simp),intervalIntegral.integral_sub]
  --> ⊢ 3 / a ^ 3 * ((∫ (x : ℝ) in 0..a, x ^ 2 * (3 / (2 * b))) - ∫ (x : ℝ) in 0..a, x ^ 4 / (2 * b ^ 3)) = w0 a b
  · simp [w0];field_simp;/-> ⊢ (3 * b ^ 2 * (4 + 1) - a ^ 2 * (2 + 1)) * 10 = (2 + 1) * (4 + 1) * (b ^ 2 * 10 - a ^ 2 * 2) -/ ring
  --> ⊢ IntervalIntegrable (fun x => x ^ 2 * (3 / (2 * b))) volume 0 a
  all_goals apply Continuous.intervalIntegrable;fun_prop
lemma TPd (n x):HasDerivAt (TP (n+2)) (TP (n+1) x) x := …  -- left out, as it's proved elsewhere
lemma HHd (n b x):HasDerivAt (HH (n+1) b) (HH n b x) x := by
  refine (((((((TPd (n+1) _).comp_add_const x b).const_mul b).fun_sub ((TPd (n+2) _).comp_add_const x b)).fun_add (((TPd (n+1) _).comp_sub_const x b).const_mul b)).fun_add ((TPd (n+2) _).comp_sub_const x b)).const_mul (3/b^3) |>.fun_sub ((hasDerivAt_pow (n+1) x).div_const ((n+1).factorial:ℝ))).congr_deriv ?_
  --> ⊢ 3 / b ^ 3 * (b * TP (n + 1 + 1) (x + b) - TP (n + 2 + 1) (x + b) + b * TP (n + 1 + 1) (x - b) + TP (n + 2 + 1) (x - b)) - ↑(n + 1) * x ^ (n + 1 - 1) / ↑(n + 1).factorial = HH n b x
  unfold HH;congr 1;simp [Nat.factorial_succ];/-> ⊢ (↑n + 1) * x ^ n / ((↑n + 1) * ↑n.factorial) = x ^ n / ↑n.factorial -/ field_simp
@[fun_prop] lemma HHc (n b):Continuous (HH n b) := by unfold HH TP;/-> ⊢ Continuous fun r => 3 / b ^ 3 * (b * (max (r + b) 0 ^ (n + 2) / ↑(n + 2).factorial) - max (r + b) 0 ^ (n + 3) / ↑(n + 3).factorial + b * (max (r - b) 0 ^ (n + 2) / ↑(n + 2).factorial) + max (r - b) 0 ^ (n + 3) / ↑(n + 3).factorial) - r ^ n / ↑n.factorial -/ fun_prop
lemma HH0 {b s} (h:0<b) (k:0 ≤ s):HH 0 b s=s*vb b s ∧ HH 1 b (-s)=HH 1 b s := by
  have a:0 ≤ s+b := by linarith
  have c:-s-b ≤ 0 := by linarith
  unfold HH TP vb;rw [max_eq_left a,max_eq_right c]
  rcases le_total b s with e|e
  --> e : b ≤ s  ⊢ (long)
  · have := h.trans_le e
    --> this : 0 < s  ⊢ (long)
    rw [max_eq_right e,max_eq_left (show 0 ≤ s-b by linarith),max_eq_right (show -s+b ≤ 0 by linarith)]
    constructor <;> norm_num [Nat.factorial] <;> field_simp <;> ring
  --> e : s ≤ b  ⊢ (long)
  · rw [max_eq_left e,max_eq_right (show s-b ≤ 0 by linarith),max_eq_left (show 0 ≤  -s+b by linarith)]
    constructor <;> norm_num [Nat.factorial] <;> field_simp <;> ring
lemma Www {a b} (ha:0<a) (hb:0<b) {x y:Space} (h:0<‖y-x‖):Wb a b x y=ww a b ‖y-x‖ := by
  have c := vbc hb
  --> c : Continuous (vb b)
  rw [Wb1 ha hb,←ioo ha.le,setIntegral_congr_fun measurableSet_Ioo (g:=fun q=>q*(HH 1 b (‖y-x‖+q)-HH 1 b (‖y-x‖-q))/(2*‖y-x‖)),ioo ha.le]
  --> ⊢ 3 / a ^ 3 * ∫ (r : ℝ) in 0..a, r * (HH 1 b (‖y - x‖ + r) - HH 1 b (‖y - x‖ - r)) / (2 * ‖y - x‖) = ww a b ‖y - x‖
  · generalize ‖y-x‖=d
    --> d : ℝ  ⊢ 3 / a ^ 3 * ∫ (r : ℝ) in 0..a, r * (HH 1 b (d + r) - HH 1 b (d - r)) / (2 * d) = ww a b d
    rw [intervalIntegral.integral_div,intervalIntegral.integral_eq_sub_of_hasDerivAt (f:=fun q=>q*(HH 2 b (d+q)+HH 2 b (d-q))-HH 3 b (d+q)+HH 3 b (d-q)) _ (Continuous.intervalIntegrable (by fun_prop) _ _)]
    --> ⊢ 3 / a ^ 3 * ((a * (HH 2 b (d + a) + HH 2 b (d - a)) - HH 3 b (d + a) + HH 3 b (d - a) - (0 * (HH 2 b (d + 0) + HH 2 b (d - 0)) - HH 3 b (d + 0) + HH 3 b (d - 0))) / (2 * d)) = ww a b d
    · simp [ww];/-> ⊢ 3 / a ^ 3 * ((… + HH 3 b (d - a)) / (2 * d)) = 3 / (2 * a ^ 3 * d) * (a * (HH 2 b (d + a) + HH 2 b (d - a)) - HH 3 b (d + a) + HH 3 b (d - a)) -/ ring
    --> ⊢ ∀ x ∈ Set.uIcc 0 a, HasDerivAt (fun q => q * (HH 2 b (d + q) + HH 2 b (d - q)) - HH 3 b (d + q) + HH 3 b (d - q)) (x * (HH 1 b (d + x) - HH 1 b (d - x))) x
    intro q _
    --> q : ℝ;  a✝ : q ∈ Set.uIcc 0 a  ⊢ HasDerivAt … (q * (HH 1 b (d + q) - HH 1 b (d - q))) q
    exact ((((hasDerivAt_id' q).fun_mul (((HHd 1 b _).comp_const_add d q).fun_add ((HHd 1 b _).comp_const_sub d q))).fun_sub ((HHd 2 b _).comp_const_add d q)).fun_add ((HHd 2 b _).comp_const_sub d q)).congr_deriv (by ring)
  --> ⊢ Set.EqOn (fun r => r ^ 2 * ∫ (w : ↑Sp), vb b ‖y - x - r • ↑w‖ ∂sg) (fun q => q * (HH 1 b (‖y - x‖ + q) - HH 1 b (‖y - x‖ - q)) / (2 * ‖y - x‖)) (Set.Ioo 0 a)
  rintro q ⟨hq,_⟩
  --> q : ℝ;  hq : 0 < q;  right✝ : q < a
  --> ⊢ (fun r => r ^ 2 * ∫ (w : ↑Sp), vb b ‖y - x - r • ↑w‖ ∂sg) q = (fun q => q * (HH 1 b (‖y - x‖ + q) - HH 1 b (‖y - x‖ - q)) / (2 * ‖y - x‖)) q
  have e s:HH 1 b |s|=HH 1 b s := by
    rcases abs_cases s with h|h
    --> h : |s| = s ∧ 0 ≤ s
    · rw [h.1]
    --> h : |s| = -s ∧ s < 0
    · rw [←(HH0 hb (abs_nonneg s)).2,h.1,neg_neg]
  dsimp only
  --> ⊢ q ^ 2 * ∫ (w : ↑Sp), vb b ‖y - x - q • ↑w‖ ∂sg = …
  rw [shell h hq c,intervalIntegral.integral_eq_sub_of_hasDerivAt (f:=HH 1 b) (fun s hs=>(HHd 0 b s).congr_deriv (HH0 hb (le_trans (by positivity) hs.1)).1) (Continuous.intervalIntegrable (by fun_prop) _ _),e];/-> ⊢ q ^ 2 * (… / (2 * ‖y - x‖ * q)) = q * (HH 1 b (‖y - x‖ + q) - HH 1 b (‖y - x‖ - q)) / (2 * ‖y - x‖) -/ field_simp
lemma vlip {b r s} (h:0<b) (hr:0 ≤ r) (hs:0 ≤ s):|vb b r-vb b s| ≤ |r-s|/b^2 := by
  wlog k:s ≤ r
  --> this : ∀ {b r s : ℝ}, 0 < b → 0 ≤ r → 0 ≤ s → s ≤ r → |vb b r - vb b s| ≤ |r - s| / b ^ 2;  k : ¬s ≤ r
  · rw [abs_sub_comm,abs_sub_comm r];/-> ⊢ |vb b s - vb b r| ≤ |s - r| / b ^ 2 -/ exact this h hs hr (by linarith)
  --> k : s ≤ r
  have A r s (hs:0 ≤ s) (k:s ≤ r) (e:r ≤ b):|vb b r-vb b s| ≤ (r-s)/b^2 := by
    have := sub_nonneg.2 k
    --> this : 0 ≤ r - s
    have := hs.trans k
    --> this : 0 ≤ r
    rw [abs_sub_comm,show vb b s-vb b r=(r-s)/b^2*((r+s)/(2*b)) by simp [vb,e,k.trans e];ring,abs_of_nonneg (by positivity)]
    --> ⊢ (r - s) / b ^ 2 * ((r + s) / (2 * b)) ≤ (r - s) / b ^ 2
    exact mul_le_of_le_one_right (by positivity) ((div_le_one (by positivity)).2 (by linarith))
  have B r s (e:b ≤ s) (k:s ≤ r):|vb b r-vb b s| ≤ (r-s)/b^2 := by
    have := sub_nonneg.2 k
    --> this : 0 ≤ r - s
    have p := h.trans_le e
    --> p : 0 < s
    have := p.trans_le k
    --> this : 0 < r
    rw [abs_sub_comm,vbo h e,vbo h (e.trans k),show 1/s-1/r=(r-s)/(r*s) by field_simp,abs_of_nonneg (by positivity),sq]
    --> ⊢ (r - s) / (r * s) ≤ (r - s) / (b * b)
    gcongr;/-> ⊢ b ≤ r -/ linarith
  rw [abs_of_nonneg (sub_nonneg.2 k)]
  --> ⊢ |vb b r - vb b s| ≤ (r - s) / b ^ 2
  rcases le_total r b with e|e
  --> e : r ≤ b
  · exact A r s hs k e
  --> e : b ≤ r
  rcases le_total b s with f|f
  --> f : b ≤ s
  · exact B r s f k
  --> f : s ≤ b
  exact (abs_sub_le _ (vb b b) _).trans ((add_le_add (B r b le_rfl e) (A b s hs f le_rfl)).trans_eq (by ring))
lemma Wlip {a b m} (ha:0<a) (hb:0<b) (hm:0< m) {x y:Space} (h:0<‖x-y‖):ww a b m ≤ Wb a b x y+|m-‖x-y‖|/b^2 := by
  rw [norm_sub_rev] at h ⊢
  --> h : 0 < ‖y - x‖  ⊢ ww a b m ≤ Wb a b x y + |m - ‖y - x‖| / b ^ 2
  let v := (m/‖y-x‖)•(y-x)
  have n:‖v-0‖=m := by simp [v,norm_smul,h.ne',hm.le]
  have d:‖v-(y-x)‖=|m-‖y-x‖| := by
    rw [show v-(y-x)=((m-‖y-x‖)/‖y-x‖)•(y-x) by rw [sub_div,div_self h.ne',sub_smul,one_smul]]
    --> ⊢ ‖((m - ‖y - x‖) / ‖y - x‖) • (y - x)‖ = |m - ‖y - x‖|
    simp [norm_smul,h.ne']
  have e := Www ha hb (x:=0) (y:=v) (n ▸ hm)
  --> e : Wb a b 0 v = ww a b ‖v - 0‖
  have := vbc hb
  --> this : Continuous (vb b)
  have i (v:Space):Integrable fun z=>bl a z*vb b ‖v-z‖ := by
    simp only [bl,cut,ite_mul,zero_mul];/-> ⊢ Integrable (fun z => if ‖z‖ < a then 3 / (kap * a ^ 3) * vb b ‖v - z‖ else 0) volume -/ exact (cutB (f:=fun z=>3/(kap*a^3)*vb b ‖v-z‖) (by fun_prop) a).1
  have o:∫ z,bl a z=1 := by
    rw [pol (blB a).1 ha.le (fun x h=>if_neg h) (g:=fun r=>r^2*(3/(kap*a^3))) (fun r p q=>by simp [bl,cut,nw p,q])]
    --> ⊢ kap * ∫ (r : ℝ) in 0..a, r ^ 2 * (3 / (kap * a ^ 3)) = 1
    have := kap0
    --> this : 0 < kap
    simp;field_simp;/-> ⊢ 3 = 2 + 1 -/ ring
  rw [n] at e
  --> e : Wb a b 0 v = ww a b m
  rw [←e,Wb2 hb,Wb2 hb,←one_mul (_/b^2),←o,←integral_mul_const,←integral_add (i _) ((blB a).1.mul_const _)]
  --> ⊢ ∫ (z : Space), bl a z * vb b ‖v - 0 - z‖ ≤ ∫ (a_1 : Space), bl a a_1 * vb b ‖y - x - a_1‖ + bl a a_1 * (|m - ‖y - x‖| / b ^ 2)
  refine integral_mono (i _) ((i _).add ((blB a).1.mul_const _)) fun z=>?_
  --> z : Space  ⊢ bl a z * vb b ‖v - 0 - z‖ ≤ bl a z * vb b ‖y - x - z‖ + bl a z * (|m - ‖y - x‖| / b ^ 2)
  simp only [←mul_add,sub_zero];refine mul_le_mul_of_nonneg_left ?_ (bl0 ha z)
  --> ⊢ vb b ‖v - z‖ ≤ vb b ‖y - x - z‖ + |m - ‖y - x‖| / b ^ 2
  rw [←sub_le_iff_le_add',←d]
  --> ⊢ vb b ‖v - z‖ - vb b ‖y - x - z‖ ≤ ‖v - (y - x)‖ / b ^ 2
  refine (le_abs_self _).trans ((vlip hb (norm_nonneg _) (norm_nonneg _)).trans ?_)
  --> ⊢ |‖v - z‖ - ‖y - x - z‖| / b ^ 2 ≤ ‖v - (y - x)‖ / b ^ 2
  gcongr;/-> ⊢ |‖v - z‖ - ‖y - x - z‖| ≤ ‖v - (y - x)‖ -/ simpa using abs_norm_sub_norm_le (v-z) (y-x-z)
lemma mix {X T:Type} [MeasurableSpace X] [MeasurableSpace T] {μ:Measure X} {ν:Measure T} [SFinite μ] [SFinite ν] {F:X→ℝ} {k:X→T→ℝ} (m:AEStronglyMeasurable F μ) (mk:Measurable fun p:X×T=>k p.1 p.2) (p:∀ x t,0 ≤ k x t) (n:∀ᵐ x ∂μ,∫ t,k x t ∂ν≠0) (h:∀ᵐ t ∂ν,0 ≤ ∫ x,F x*k x t ∂μ):0 ≤ ∫ x,F x*∫ t,k x t ∂ν ∂μ := by
  by_cases i:Integrable (fun x=>F x*∫ t,k x t ∂ν) μ
  swap;/-> i : ¬Integrable (fun x => F x * ∫ (t : T), k x t ∂ν) μ -/ rw [integral_undef i]
  --> i : Integrable (fun x => F x * ∫ (t : T), k x t ∂ν) μ
  simp only [←integral_const_mul]
  --> ⊢ 0 ≤ ∫ (x : X), ∫ (a : T), F x * k x a ∂ν ∂μ
  rw [integral_integral_swap];/-> ⊢ 0 ≤ ∫ (y : T), ∫ (x : X), F x * k x y ∂μ ∂ν -/ exact integral_nonneg_of_ae h
  --> ⊢ Integrable (Function.uncurry fun x a => F x * k x a) (μ.prod ν)
  refine (integrable_prod_iff (m.comp_fst.mul mk.aestronglyMeasurable)).2 ⟨n.mono fun x h=>(Integrable.of_integral_ne_zero h).const_mul (F x),i.norm.congr (.of_forall fun x=>?_)⟩
  --> x : X
  --> ⊢ (fun a => ‖F a * ∫ (t : T), k a t ∂ν‖) x = (fun x => ∫ (y : T), ‖((fun z => F z.1) * fun p => k p.1 p.2) (x, y)‖ ∂ν) x
  simp [abs_of_nonneg (p _ _),integral_const_mul,abs_of_nonneg (integral_nonneg (μ:=ν) (f:=k x) (p x))]
lemma gpsd {f:Space→ℝ} (h:Integrable f) {b:ℝ} (hb:0<b):0 ≤ ∫ p:Space×Space,f p.1*f p.2*Real.exp (-‖p.1-p.2‖^2*b) ∂(volume.prod volume) := by
  let g (x z:Space) := Real.exp (-2*b*‖z-x‖^2)
  obtain ⟨C,c,e⟩:∃ C>0,∀ x y,∫ z,g x z*g y z=Real.exp (-‖x-y‖^2*b)*C := by
    refine ⟨∫ z:Space,Real.exp (-(4*b)*‖z‖^2),?_,fun x y=>?_⟩
    --> ⊢ ∫ (z : Space), Real.exp (-(4 * b) * ‖z‖ ^ 2) > 0
    · rw [GaussianFourier.integral_rexp_neg_mul_sq_norm (by positivity)];/-> ⊢ (Real.pi / (4 * b)) ^ (↑(Module.finrank ℝ Space) / 2) > 0 -/ positivity
    --> x y : Space
    --> ⊢ ∫ (z : Space), g x z * g y z = Real.exp (-‖x - y‖ ^ 2 * b) * ∫ (z : Space), Real.exp (-(4 * b) * ‖z‖ ^ 2)
    rw [←integral_const_mul,←integral_add_right_eq_self _ ((1/2:ℝ)•(x+y))];congr 1;ext z
    --> z : Space
    --> ⊢ g x (z + (1 / 2) • (x + y)) * g y (z + (1 / 2) • (x + y)) = Real.exp (-‖x - y‖ ^ 2 * b) * Real.exp (-(4 * b) * ‖z‖ ^ 2)
    simp only [g,←Real.exp_add,nsq];congr 1;simp;ring
  have := mix (ν:=volume) (k:=fun (p:Space×Space) z=>g p.1 z*g p.2 z) (h.mul_prod h).1 (by unfold g;fun_prop) (fun _ _=>by positivity) (.of_forall fun p=>by rw [e];positivity) (.of_forall fun z=>by
    --> z : Space  ⊢ 0 ≤ ∫ (x : Space × Space), f x.1 * f x.2 * (g x.1 z * g x.2 z) ∂volume.prod volume
    simp only [mul_mul_mul_comm (f _) (f _)];rw [integral_prod_mul (fun x=>f x*g x z) (fun x=>f x*g x z)];/-> ⊢ 0 ≤ (∫ (x : Space), f x * g x z ∂volume) * ∫ (y : Space), f y * g y z ∂volume -/ exact mul_self_nonneg _)
  --> this : 0 ≤ ∫ (x : Space × Space), f x.1 * f x.2 * ∫ (t : Space), g x.1 t * g x.2 t ∂volume.prod volume
  simp only [e,←mul_assoc,integral_mul_const] at this
  --> this : 0 ≤ (∫ (a : Space × Space), f a.1 * f a.2 * Real.exp (-‖a.1 - a.2‖ ^ 2 * b) ∂volume.prod volume) * C
  exact nonneg_of_mul_nonneg_left this c
lemma nne:∀ᵐ p:Space×Space ∂(volume.prod volume),‖p.2‖≠‖p.1‖ := by
  have m:MeasurableSet {p:Space×Space|‖p.2‖≠‖p.1‖} := (measurableSet_eq_fun (by fun_prop) (by fun_prop)).compl
  rw [Measure.ae_prod_iff_ae_ae m]
  --> ⊢ ∀ᵐ (x : Space) (y : Space), ‖(x, y).2‖ ≠ ‖(x, y).1‖
  refine .of_forall fun x=>?_
  --> x : Space  ⊢ ∀ᵐ (y : Space), ‖(x, y).2‖ ≠ ‖(x, y).1‖
  simpa [ae_iff,Metric.sphere] using Measure.addHaar_sphere volume (0:Space) ‖x‖
lemma cpsd {f} (h:Integrable f):0 ≤ Co f f := by
  have e (x:Space):∫ t:ℝ,Real.exp (-‖x‖^2*t^2)=√Real.pi/‖x‖ := by rw [integral_gaussian];/-> ⊢ √(Real.pi / ‖x‖ ^ 2) = √Real.pi / ‖x‖ -/ simp
  have := mix (ν:=volume) (k:=fun (p:Space×Space) (t:ℝ)=>Real.exp (-‖p.1-p.2‖^2*t^2)) (h.mul_prod h).1 (by fun_prop) (fun _ _=>by positivity) (nne.mono fun p h=>by
    --> p : Space × Space;  h : ‖p.2‖ ≠ ‖p.1‖  ⊢ ∫ (t : ℝ), Real.exp (-‖p.1 - p.2‖ ^ 2 * t ^ 2) ≠ 0
    have:0<‖p.1-p.2‖ := norm_pos_iff.2 (sub_ne_zero.2 fun e=>h (by rw [e]))
    rw [e];positivity) ((Measure.ae_ne volume (0:ℝ)).mono fun t ht=>gpsd h (by positivity))
  --> this : 0 ≤ ∫ (x : Space × Space), f x.1 * f x.2 * ∫ (t : ℝ), Real.exp (-‖x.1 - x.2‖ ^ 2 * t ^ 2) ∂volume.prod volume
  refine nonneg_of_mul_nonneg_left (this.trans_eq ?_) (Real.sqrt_pos.2 Real.pi_pos)
  --> ⊢ ∫ (x : Space × Space), f x.1 * f x.2 * ∫ (t : ℝ), Real.exp (-‖x.1 - x.2‖ ^ 2 * t ^ 2) ∂volume.prod volume = Co f f * √Real.pi
  rw [Co,←integral_mul_const];congr 1;ext p;rw [e];/-> p : Space × Space  ⊢ f p.1 * f p.2 * (√Real.pi / ‖p.1 - p.2‖) = f p.1 * (f p.2 / ‖p.1 - p.2‖) * √Real.pi -/ ring
lemma isum {X I:Type} [MeasurableSpace X] [Fintype I] {μ:Measure X} {f:I→X→ℝ} (h:∀ i,Integrable (f i) μ):Integrable (fun x=>∑ i,f i x) μ := integrable_finset_sum _ fun i _=>h i
lemma esum {X I:Type} [MeasurableSpace X] [Fintype I] {μ:Measure X} {f:I→X→ℝ} (h:∀ i,Integrable (f i) μ):∫ x,∑ i,f i x ∂μ=∑ i,∫ x,f i x ∂μ := integral_finset_sum _ fun i _=>h i
section
variable {X:Type} [MeasurableSpace X] {μ:Measure X} {f g:X→ℝ} {a b:ℝ}
def HI (μ:Measure X) (f:X→ℝ) (a:ℝ):Prop := Integrable f μ ∧ ∫ x,f x ∂μ=a
lemma hi (h:Integrable f μ):HI μ f (∫ x,f x ∂μ) := ⟨h,rfl⟩
lemma HI.add (h:HI μ f a) (k:HI μ g b):HI μ (fun x=>f x+g x) (a+b) := ⟨h.1.add k.1,by rw [integral_add h.1 k.1,h.2,k.2]⟩
lemma HI.sub (h:HI μ f a) (k:HI μ g b):HI μ (fun x=>f x-g x) (a-b) := ⟨h.1.sub k.1,by rw [integral_sub h.1 k.1,h.2,k.2]⟩
lemma HI.mul (h:HI μ f a) (c:ℝ):HI μ (fun x=>c*f x) (c*a) := ⟨h.1.const_mul c,by rw [integral_const_mul,h.2]⟩
lemma HI.sum {I:Type} (s:Finset I) {f:I→X→ℝ} {a:I→ℝ} (h:∀ i,HI μ (f i) (a i)):HI μ (fun x=>∑ i∈s,f i x) (∑ i∈s,a i) := …  -- left out, as it's much like another proof
lemma HI.cg (h:HI μ f a) (e:∀ x,f x=g x) (k:a=b):HI μ g b := by rwa [←funext e,←k]
lemma HI.le (h:HI μ f a) (k:HI μ g b) (e:∀ᵐ x ∂μ,f x ≤ g x):a ≤ b := by rw [←h.2,←k.2];exact integral_mono_ae h.1 k.1 e
lemma HI.nn (h:HI μ f a) (e:∀ x,0 ≤ f x):0 ≤ a := h.2 ▸ integral_nonneg e
end
lemma Wpsd {I:Type} [Fintype I] (c a:I→ℝ) (x:I→Space):0 ≤ ∑ i,∑ j,c i*c j*Wb (a i) (a j) (x i) (x j) := by
  have b i := (blB (a i)).sh (x i)
  --> b : ∀ (i : I), BI fun x_1 => bl (a i) (x_1 - x i)
  refine (cpsd (isum fun i=>(b i).1.const_mul (c i))).trans_eq ((HI.sum univ fun i=>HI.sum univ fun j=>(hi ((b i).two (b j))).mul (c i*c j)).cg (fun p=>?_) rfl).2
  --> p : Space × Space
  --> ⊢ ∑ i, ∑ i_1, c i * c i_1 * (bl (a i) (p.1 - x i) * (bl (a i_1) (p.2 - x i_1) / ‖p.1 - p.2‖)) = (fun x_1 => ∑ i, c i * bl (a i) (x_1 - x i)) p.1 * ((fun x_1 => ∑ i, c i * bl (a i) (x_1 - x i)) p.2 / ‖p.1 - p.2‖)
  rw [sum_div,sum_mul_sum];congr! 2;/-> x✝¹ : I;  a✝¹ : x✝¹ ∈ univ;  x✝ : I;  a✝ : x✝ ∈ univ  ⊢ c x✝¹ * c x✝ * (bl (a x✝¹) (p.1 - x x✝¹) * (bl (a x✝) (p.2 - x x✝) / ‖p.1 - p.2‖)) = c x✝¹ * bl (a x✝¹) (p.1 - x x✝¹) * (c x✝ * bl (a x✝) (p.2 - x x✝) / ‖p.1 - p.2‖) -/ ring
section
open Function
abbrev CF (n:ℕ) := Fin n→Space
variable {n:ℕ}
def ins (i:Fin (n+1)):Space×CF n≃ᵐCF (n+1) := (MeasurableEquiv.piFinSuccAbove (fun _=>Space) i).symm
lemma insa (i:Fin (n+1)) (p):ins i p=Fin.insertNth i p.1 p.2 := rfl
lemma insm (i:Fin (n+1)):MeasurePreserving (ins i) (volume.prod volume) volume := (volume_preserving_piFinSuccAbove (fun _=>Space) i).symm
lemma slice (i:Fin n) {F G:CF n→ℝ} (f:Integrable F) (g:Integrable G) (h:∀ x,∫ y,F (update x i y) ≤ ∫ y,G (update x i y)):∫ x,F x ≤ ∫ x,G x := …  -- left out, as it's proved elsewhere
lemma slicee (i:Fin n) {F G:CF n→ℝ} (f:Integrable F) {a} (g:HI volume G a) (h:∀ x,∫ y,F (update x i y)=∫ y,G (update x i y)):HI volume F a :=
  ⟨f,(le_antisymm (slice i f g.1 fun x=>(h x).le) (slice i g.1 f fun x=>(h x).ge)).trans g.2⟩
lemma HI.tr {X Y:Type} [MeasurableSpace X] [MeasurableSpace Y] {μ:Measure X} {ν:Measure Y} (e:X≃ᵐY) (m:MeasurePreserving e μ ν) {f a} (h:HI μ (fun x=>f (e x)) a):HI ν f a := ⟨(m.integrable_comp_emb e.measurableEmbedding).1 h.1,(m.integral_comp' f).symm.trans h.2⟩
lemma hprod {f:Fin n→Space→ℝ} (h:∀ k,Integrable (f k)):HI volume (fun x:CF n=>∏ k,f k (x k)) (∏ k,∫ y,f k y) := ⟨Integrable.fintype_prod h,integral_fintype_prod_volume_eq_prod f⟩
lemma twob {f:Fin n→Space→ℝ} (h:∀ k,BI (f k)) {i j} (e:j≠i):HI volume (fun x:CF n=>(∏ k,f k (x k))/‖x i-x j‖) (Co (f i) (f j)*∏ k,if k=i∨k=j then 1 else ∫ y,f k y) := by
  rcases n with _|_|n
  --> f : Fin 0 → Space → ℝ;  h : ∀ (k : Fin 0), BI (f k);  i j : Fin 0
  · exact i.elim0
  --> f : Fin (0 + 1) → Space → ℝ;  h : ∀ (k : Fin (0 + 1)), BI (f k);  i j : Fin (0 + 1)
  · exact (e (by ext;omega)).elim
  --> f : Fin (n + 1 + 1) → Space → ℝ;  h : ∀ (k : Fin (n + 1 + 1)), BI (f k);  i j : Fin (n + 1 + 1)
  obtain ⟨j,rfl⟩ := Fin.exists_succAbove_eq e
  --> j : Fin (n + 1);  e : i.succAbove j ≠ i
  --> ⊢ HI volume (fun x => (∏ k, f k (x k)) / ‖x i - x (i.succAbove j)‖) (Co (f i) (f (i.succAbove j)) * ∏ k, if k = i ∨ k = i.succAbove j then 1 else ∫ (y : Space), f k y)
  apply HI.tr _ (insm i)
  --> ⊢ HI (volume.prod volume) (fun x => (∏ k, f k ((ins i) x k)) / ‖(ins i) x i - (ins i) x (i.succAbove j)‖) …
  apply HI.tr ((MeasurableEquiv.refl Space).prodCongr (ins j)) ((MeasurePreserving.id volume).prod (insm j))
  --> ⊢ HI (volume.prod (volume.prod volume)) (fun x => (∏ k, f k ((ins i) (((MeasurableEquiv.refl Space).prodCongr (ins j)) x) k)) / ‖(ins i) (((MeasurableEquiv.refl Space).prodCongr (ins j)) x) i - (ins i) (((MeasurableEquiv.refl Space).prodCongr (ins j)) x) (i.succAbove j)‖) …
  apply HI.tr _ (measurePreserving_prodAssoc volume volume volume)
  --> ⊢ HI ((volume.prod volume).prod volume) (fun x => (∏ k, f k ((ins i) (… (MeasurableEquiv.prodAssoc x)) k)) / ‖(ins i) (… (MeasurableEquiv.prodAssoc x)) i - (ins i) (… (MeasurableEquiv.prodAssoc x)) (i.succAbove j)‖) …
  have a := (h i).two (h (i.succAbove j))
  --> a : Integrable (fun p => f i p.1 * (f (i.succAbove j) p.2 / ‖p.1 - p.2‖)) (volume.prod volume)
  have b := hprod fun k=>(h (i.succAbove (j.succAbove k))).1
  --> b : HI volume (fun x => ∏ k, f (i.succAbove (j.succAbove k)) (x k)) (∏ k, ∫ (y : Space), f (i.succAbove (j.succAbove k)) y)
  refine (hi (a.mul_prod b.1)).cg (fun p=>?_) ?_
  --> p : (Space × Space) × CF n
  --> ⊢ f i p.1.1 * (f (i.succAbove j) p.1.2 / ‖p.1.1 - p.1.2‖) * ∏ k, f (i.succAbove (j.succAbove k)) (p.2 k) = (∏ k, f k ((ins i) (… (MeasurableEquiv.prodAssoc p)) k)) / ‖(ins i) (… (MeasurableEquiv.prodAssoc p)) i - (ins i) (… (MeasurableEquiv.prodAssoc p)) (i.succAbove j)‖
  · rw [show ((MeasurableEquiv.refl Space).prodCongr (ins j)) (MeasurableEquiv.prodAssoc p)=(p.1.1,ins j (p.1.2,p.2)) from rfl,Fin.prod_univ_succAbove _ i,Fin.prod_univ_succAbove _ j]
    --> ⊢ … = f i ((ins i) (p.1.1, (ins j) (p.1.2, p.2)) i) * (f (i.succAbove j) ((ins i) (p.1.1, (ins j) (p.1.2, p.2)) (i.succAbove j)) * ∏ i_1, f (i.succAbove (j.succAbove i_1)) ((ins i) (p.1.1, (ins j) (p.1.2, p.2)) (i.succAbove (j.succAbove i_1)))) / ‖(ins i) (p.1.1, (ins j) (p.1.2, p.2)) i - (ins i) (p.1.1, (ins j) (p.1.2, p.2)) (i.succAbove j)‖
    simp [insa];/-> ⊢ … = f i p.1.1 * (f (i.succAbove j) p.1.2 * ∏ k, f (i.succAbove (j.succAbove k)) (p.2 k)) / ‖p.1.1 - p.1.2‖ -/ ring
  --> ⊢ ∫ (x : (Space × Space) × CF n), f i x.1.1 * (f (i.succAbove j) x.1.2 / ‖x.1.1 - x.1.2‖) * ∏ k, f (i.succAbove (j.succAbove k)) (x.2 k) ∂(volume.prod volume).prod volume = Co (f i) (f (i.succAbove j)) * …
  · rw [integral_prod_mul (fun p:Space×Space=>f i p.1*(f (i.succAbove j) p.2/‖p.1-p.2‖)) (fun x:CF n=>∏ k,f (i.succAbove (j.succAbove k)) (x k)),b.2,Fin.prod_univ_succAbove _ i,Fin.prod_univ_succAbove _ j]
    simp [Co]
section
variable {X:Type} [NormedAddCommGroup X] [MeasureSpace X] [BorelSpace X] [ProperSpace X] [IsFiniteMeasureOnCompacts (volume:Measure X)] {f g:X→ℝ}
def BM (f:X→ℝ):Prop := Measurable f ∧ (∃ C,∀ x,‖f x‖ ≤ C) ∧ ∃ R,∀ x,f x≠0→‖x‖ ≤ R
lemma BM.int (h:BM f):Integrable f := by
  obtain ⟨m,⟨C,c⟩,R,r⟩ := h
  --> m : Measurable f;  C : ℝ;  c : ∀ (x : X), ‖f x‖ ≤ C;  R : ℝ;  r : ∀ (x : X), f x ≠ 0 → ‖x‖ ≤ R
  exact (integrableOn_iff_integrable_of_support_subset (s:=Metric.closedBall 0 R) (fun x h=>by simpa using r x h)).1 (Measure.integrableOn_of_bounded measure_closedBall_lt_top.ne m.aestronglyMeasurable (.of_forall c))
lemma BM.mi (h:BM f) (k:Integrable g):Integrable fun x=>g x*f x := k.mul_bdd h.1.aestronglyMeasurable (.of_forall h.2.1.choose_spec)
lemma bm (h:Continuous f) (k:HasCompactSupport f):BM f := ⟨h.measurable,h.bounded_above_of_compact_support k,(IsCompact.isBounded k).exists_norm_le.imp fun _ r x e=>r x (subset_tsupport f e)⟩
lemma bm2 (h:Continuous f) (k:HasCompactSupport f):BM fun x=>f x^2 := bm (h.pow 2) (k.comp_left (g:=fun x:ℝ=>x^2) (by simp))
lemma kini [NormedSpace ℝ X] (h:ContDiff ℝ 1 f) (k:HasCompactSupport f) (v:X):Integrable fun x=>fderiv ℝ f x v^2 := (bm2 ((h.continuous_fderiv (by simp)).clm_apply continuous_const) (k.fderiv_apply ℝ v)).int
end
lemma BM.box {F:CF n→ℝ} (h:BM F):∃ R,∀ x,(∏ k,cut R (fun _=>1) (x k))*F x=F x := by
  obtain ⟨R,r⟩ := h.2.2
  --> R : ℝ;  r : ∀ (x : CF n), F x ≠ 0 → ‖x‖ ≤ R
  refine ⟨R+1,fun x=>?_⟩
  --> x : CF n  ⊢ (∏ k, cut (R + 1) (fun x => 1) (x k)) * F x = F x
  by_cases e:F x=0
  --> e : F x = 0
  · simp [e]
  --> e : ¬F x = 0
  have k i:‖x i‖<R+1 := by linarith [r x e,norm_le_pi_norm x i]
  simp [cut,k]
lemma BM.ee {F:CF n→ℝ} (h:BM F) (i j):Integrable fun x=>1/‖x i-x j‖*F x := by
  by_cases e:j=i
  --> e : j = i
  · simp [e]
  --> e : ¬j = i
  obtain ⟨R,r⟩ := h.box
  --> R : ℝ;  r : ∀ (x : CF n), (∏ k, cut R (fun x => 1) (x k)) * F x = F x
  refine (h.mi (twob (fun _=>cutB (f:=fun _=>1) continuous_const R) e).1).congr (.of_forall fun x=>?_)
  --> x : CF n
  --> ⊢ (fun x => (∏ k, cut R (fun x => 1) (x k)) / ‖x i - x j‖ * F x) x = (fun x => 1 / ‖x i - x j‖ * F x) x
  simp only [div_mul_eq_mul_div,r,one_mul]
lemma BM.one {F:CF n→ℝ} (h:BM F) (i) {U:Space→ℝ} (u:∀ R,Integrable fun y=>U y*cut R (fun _=>1) y):Integrable fun x=>U (x i)*F x := by
  obtain ⟨R,r⟩ := h.box
  --> R : ℝ;  r : ∀ (x : CF n), (∏ k, cut R (fun x => 1) (x k)) * F x = F x
  refine (h.mi (hprod (f:=fun k y=>(if k=i then U y else 1)*cut R (fun _=>1) y) fun k=>?_).1).congr (.of_forall fun x=>?_)
  --> k : Fin n  ⊢ Integrable (fun y => (if k = i then U y else 1) * cut R (fun x => 1) y) volume
  · split_ifs;/-> h✝ : k = i  ⊢ Integrable (fun y => U y * cut R (fun x => 1) y) volume -/ exacts [u R,(cutB continuous_const R).1.const_mul 1]
  --> x : CF n
  --> ⊢ (fun x => (∏ k, (if k = i then U (x k) else 1) * cut R (fun x => 1) (x k)) * F x) x = (fun x => U (x i) * F x) x
  simp only [prod_mul_distrib,mul_assoc,r];/-> ⊢ (∏ x_1, if x_1 = i then U (x x_1) else 1) * F x = U (x i) * F x -/ simp
lemma BM.one' {F:CF n→ℝ} (h:BM F) (i) {U:Space→ℝ} (u:Integrable U):Integrable fun x=>U (x i)*F x := h.one i fun R=>u.mul_bdd (cutB continuous_const R).1.1 (.of_forall (cutB continuous_const R).2.choose_spec)
def PJ (g:Space→ℝ) (ψ:CF n→ℝ) (i:Fin n) (x:CF n):ℝ := g (x i)*∫ y,g y*ψ (update x i y)
variable {g:Space→ℝ} {ψ:CF n→ℝ}
lemma PJb (hg:BM g) (h:BM ψ) (i):BM (PJ g ψ i) := by
  obtain ⟨m,⟨C,c⟩,R,r⟩ := id hg
  --> m : Measurable g;  C : ℝ;  c : ∀ (x : Space), ‖g x‖ ≤ C;  R : ℝ;  r : ∀ (x : Space), g x ≠ 0 → ‖x‖ ≤ R
  obtain ⟨m2,⟨D,d⟩,S,s⟩ := h
  --> m2 : Measurable ψ;  D : ℝ;  d : ∀ (x : CF n), ‖ψ x‖ ≤ D;  S : ℝ;  s : ∀ (x : CF n), ψ x ≠ 0 → ‖x‖ ≤ S
  refine ⟨(m.comp (measurable_pi_apply i)).mul (StronglyMeasurable.integral_prod_right' (f:=fun p:CF n×Space=>g p.2*ψ (update p.1 i p.2)) (Measurable.stronglyMeasurable (by fun_prop))).measurable,⟨C*∫ y,‖g y‖*D,fun x=>?_⟩,max R S,fun x e=>?_⟩
  --> x : CF n  ⊢ ‖PJ g ψ i x‖ ≤ C * ∫ (y : Space), ‖g y‖ * D
  · exact norm_mul_le_of_le (c _) (norm_integral_le_of_norm_le (hg.int.norm.mul_const D) (.of_forall fun y=>norm_mul_le_of_le le_rfl (d _)))
  --> x : CF n;  e : PJ g ψ i x ≠ 0  ⊢ ‖x‖ ≤ max R S
  have a := r _ (left_ne_zero_of_mul e)
  --> a : ‖x i‖ ≤ R
  obtain ⟨y,hy⟩:∃ y,ψ (update x i y)≠0 := by contrapose! e;/-> e : ∀ (y : Space), ψ (update x i y) = 0  ⊢ PJ g ψ i x = 0 -/ simp [PJ,e]
  have:Nonempty (Fin n) := ⟨i⟩
  rw [pi_norm_le_iff_of_nonempty];intro k
  --> k : Fin n  ⊢ ‖x k‖ ≤ max R S
  by_cases z:k=i
  --> z : k = i
  · exact le_max_of_le_left (z ▸ a)
  --> z : ¬k = i
  · exact le_max_of_le_right (by simpa [z] using (norm_le_pi_norm _ k).trans (s _ hy))
lemma PJs (i x) (f:Space→ℝ):∫ y,PJ g ψ i (update x i y)*f y=(∫ y,g y*ψ (update x i y))*∫ y,g y*f y := by
  rw [←integral_const_mul];congr 1;ext y;simp [PJ];/-> y : Space  ⊢ (g y * ∫ (y : Space), g y * ψ (update x i y)) * f y = (∫ (y : Space), g y * ψ (update x i y)) * (g y * f y) -/ ring
lemma PJo (hg:BM g) (h:BM ψ) {i j} (e:i≠j) (a:∀ x,ψ (x∘Equiv.swap i j)= -ψ x):HI volume (fun x=>PJ g ψ i x*PJ g ψ j x) 0 := by
  refine slicee i ((PJb hg h j).mi (PJb hg h i).int) (G:=fun _=>0) (by simp [HI]) fun x=>?_
  --> x : Fin n → Space
  --> ⊢ ∫ (y : Space), PJ g ψ i (update x i y) * PJ g ψ j (update x i y) = ∫ (y : Space), 0
  rw [PJs,integral_zero];apply mul_eq_zero_of_right
  --> ⊢ ∫ (y : Space), g y * PJ g ψ j (update x i y) = 0
  simp only [PJ,update_of_ne e.symm,mul_left_comm _ (g (x j))]
  --> ⊢ ∫ (y : Space), g (x j) * (g y * ∫ (y_1 : Space), g y_1 * ψ (update (update x i y) j y_1)) = 0
  rw [integral_const_mul];apply mul_eq_zero_of_right
  --> ⊢ ∫ (a : Space), g a * ∫ (y : Space), g y * ψ (update (update x i a) j y) = 0
  simp only [←integral_const_mul,←mul_assoc]
  --> ⊢ ∫ (a : Space) (a_1 : Space), g a * g a_1 * ψ (update (update x i a) j a_1) = 0
  obtain ⟨m,⟨C,c⟩,_⟩ := h
  --> m : Measurable ψ;  right✝ : ∃ R, ∀ (x : CF n), ψ x ≠ 0 → ‖x‖ ≤ R;  C : ℝ;  c : ∀ (x : CF n), ‖ψ x‖ ≤ C
  have s := integral_integral_swap (f:=fun y z=>g y*g z*ψ (update (update x i y) j z)) ((hg.int.mul_prod hg.int).mul_bdd (Measurable.aestronglyMeasurable (by fun_prop)) (.of_forall fun p=>c (update (update x i p.1) j p.2)))
  --> s : ∫ (x_1 : Space), ∫ (y : Space), g x_1 * g y * ψ (update (update x i x_1) j y) ∂volume ∂volume = ∫ (y : Space), ∫ (x_1 : Space), g x_1 * g y * ψ (update (update x i x_1) j y) ∂volume ∂volume
  have k y z:g y*g z*ψ (update (update x i y) j z)= -(g z*g y*ψ (update (update x i z) j y)) := by
    rw [←mul_neg,←a,mul_comm (g y)];congr 2;funext k
    --> k : Fin n  ⊢ update (update x i y) j z k = (update (update x i z) j y ∘ ⇑(Equiv.swap i j)) k
    simp only [comp,update_apply,Equiv.swap_apply_def];/-> ⊢ (if k = j then z else if k = i then y else x k) = if (if k = i then j else if k = j then i else k) = j then y else if (if k = i then j else if k = j then i else k) = i then z else x (if k = i then j else if k = j then i else k) -/ grind
  conv_rhs at s => enter [2,z,2,y];rw [k]
  --> s : … = ∫ (z : Space), ∫ (y : Space), -(g z * g y * ψ (update (update x i z) j y)) ∂volume ∂volume
  simp only [integral_neg] at s;/-> s : … = -∫ (x_1 : Space), ∫ (y : Space), g x_1 * g y * ψ (update (update x i x_1) j y) ∂volume ∂volume -/ linarith
lemma bessel (hg:BM g) (h:BM ψ) (o:∫ x,ψ x^2=1) (s:Finset (Fin n)) (a:∀ i∈s,∀ j∈s,i≠j→∀ x,ψ (x∘Equiv.swap i j)= -ψ x):∑ i∈s,∫ x,PJ g ψ i x*ψ x ≤ ∫ y,g y*g y := by
  have t i := hi (h.mi (PJb hg h i).int)
  --> t : ∀ (i : Fin n), HI volume (fun x => PJ g ψ i x * ψ x) (∫ (x : CF n), PJ g ψ i x * ψ x)
  have q i j := hi ((PJb hg h j).mi (PJb hg h i).int)
  --> q : ∀ (i j : Fin n), HI volume (fun x => PJ g ψ i x * PJ g ψ j x) (∫ (x : CF n), PJ g ψ i x * PJ g ψ j x)
  have d i := (slicee i (q i i).1 ((t i).mul (∫ y,g y*g y)) fun x=>by
    --> i : Fin n;  x : Fin n → Space
    --> ⊢ ∫ (y : Space), PJ g ψ i (update x i y) * PJ g ψ i (update x i y) = ∫ (y : Space), (∫ (y : Space), g y * g y) * (PJ g ψ i (update x i y) * ψ (update x i y))
    rw [integral_const_mul,PJs,PJs];simp [PJ,←mul_assoc,integral_mul_const];left;ring).2
  --> d : ∀ (i : Fin n), ∫ (x : CF n), (fun x => PJ g ψ i x * PJ g ψ i x) x = (∫ (y : Space), g y * g y) * ∫ (x : CF n), PJ g ψ i x * ψ x
  have c:0 ≤ ∫ y,g y*g y := integral_nonneg fun _=>mul_self_nonneg _
  set T := ∑ i∈s,∫ x,PJ g ψ i x*ψ x
  --> ⊢ T ≤ ∫ (y : Space), g y * g y
  have k := ((((hi (h.mi h.int)).mul (T^2)).sub ((HI.sum s t).mul (2*T))).add (HI.sum s fun i=>HI.sum s (q i))).nn fun x=>by
    --> x : CF n
    --> ⊢ 0 ≤ T ^ 2 * (ψ x * ψ x) - 2 * T * ∑ i ∈ s, PJ g ψ i x * ψ x + ∑ i ∈ s, ∑ i_1 ∈ s, PJ g ψ i x * PJ g ψ i_1 x
    rw [←sum_mul_sum,←sum_mul];/-> ⊢ 0 ≤ T ^ 2 * (ψ x * ψ x) - 2 * T * ((∑ i ∈ s, PJ g ψ i x) * ψ x) + (∑ i ∈ s, PJ g ψ i x) * ∑ j ∈ s, PJ g ψ j x -/ nlinarith only [sq_nonneg (T*ψ x-∑ i∈s,PJ g ψ i x)]
  --> k : 0 ≤ ((T ^ 2 * ∫ (x : CF n), ψ x * ψ x) - 2 * T * ∑ i ∈ s, ∫ (x : CF n), PJ g ψ i x * ψ x) + ∑ i ∈ s, ∑ i_1 ∈ s, ∫ (x : CF n), PJ g ψ i x * PJ g ψ i_1 x
  have e:∑ i∈s,∑ j∈s,∫ x,PJ g ψ i x*PJ g ψ j x=(∫ y,g y*g y)*T := by
    rw [mul_sum];refine sum_congr rfl fun i hi=>?_
    --> i : Fin n;  hi : i ∈ s
    --> ⊢ ∑ j ∈ s, ∫ (x : CF n), PJ g ψ i x * PJ g ψ j x = (∫ (y : Space), g y * g y) * ∫ (x : CF n), PJ g ψ i x * ψ x
    rw [sum_eq_single_of_mem i hi fun j hj e=>(PJo hg h e.symm (a i hi j hj e.symm)).2,d]
  simp only [sq] at o
  --> o : ∫ (x : CF n), ψ x * ψ x = 1
  rw [e,o] at k
  --> k : 0 ≤ (T ^ 2 * 1 - 2 * T * ∑ i ∈ s, ∫ (x : CF n), PJ g ψ i x * ψ x) + (∫ (y : Space), g y * g y) * T
  change 0 ≤ T^2*1-2*T*T+_ at k
  --> k : 0 ≤ T ^ 2 * 1 - 2 * T * T + (∫ (y : Space), g y * g y) * T
  by_contra! z;/-> z : ∫ (y : Space), g y * g y < T  ⊢ False -/ nlinarith only [k,mul_pos (c.trans_lt z) (sub_pos.2 z)]
def gr (f:Space→ℝ) (x:Space):ℝ := ∑ k,fderiv ℝ f x (ee k)^2/2
lemma gri {f} (h:ContDiff ℝ 1 f) (k:HasCompactSupport f):Integrable (gr f) := isum fun _=>(kini h k _).div_const _
lemma fermi {I:Type} [Fintype I] {g:I→Space→ℝ} (hg:∀ a,BM (g a)) {U:Space→ℝ} (u:Integrable U)
 (H:∀ f:Space→ℝ,ContDiff ℝ (⊤:ℕ∞) f→HasCompactSupport f→0 ≤ (∫ y,gr f y+U y*f y^2)+kap⁻¹*∑ a,(∫ y,g a y*f y)^2)
 (h:ContDiff ℝ (⊤:ℕ∞) ψ) (k:HasCompactSupport ψ) {up} (p:Pauli up ψ) (o:∫ x,ψ x^2=1):
 ∃ E,HI volume (fun x=>kinetic (fun _=>1) ψ x+(∑ i,U (x i))*ψ x^2) E ∧ 0 ≤ E+kap⁻¹*∑ a,2*∫ y,g a y*g a y := by
  have b := bm h.continuous k
  --> b : BM ψ
  have h1:ContDiff ℝ 1 ψ := h.of_le (by simp)
  let F i (x:CF n) := (∑ m,fderiv ℝ ψ x (Pi.single i (ee m))^2/2)+U (x i)*ψ x^2
  have f i:Integrable (F i) := (isum fun _=>(kini h1 k _).div_const _).add ((bm2 h.continuous k).one' i u)
  refine ⟨_,(HI.sum univ fun i=>hi (f i)).cg (fun x=>by simp [F,kinetic,sum_add_distrib,sum_mul]) rfl,?_⟩
  --> ⊢ 0 ≤ (∑ i, ∫ (x : CF n), F i x) + kap⁻¹ * ∑ a, 2 * ∫ (y : Space), g a y * g a y
  have s i:0 ≤ (∫ x,F i x)+kap⁻¹*∑ a,∫ x,PJ (g a) ψ i x*ψ x := by
    have t := (hi (f i)).add ((HI.sum univ fun a=>hi (b.mi (PJb (hg a) b i).int)).mul kap⁻¹)
    --> t : HI volume (fun x => F i x + kap⁻¹ * ∑ i_1, PJ (g i_1) ψ i x * ψ x) ((∫ (x : CF n), F i x) + kap⁻¹ * ∑ i_1, ∫ (x : CF n), PJ (g i_1) ψ i x * ψ x)
    rw [←t.2]
    --> ⊢ 0 ≤ ∫ (x : CF n), (fun x => F i x + kap⁻¹ * ∑ i_1, PJ (g i_1) ψ i x * ψ x) x
    refine le_trans (by simp) (slice i (integrable_zero _ _ _) t.1 fun x=>?_)
    --> x : Fin n → Space
    --> ⊢ ∫ (y : Space), 0 (update x i y) ≤ ∫ (y : Space), F i (update x i y) + kap⁻¹ * ∑ i_1, PJ (g i_1) ψ i (update x i y) * ψ (update x i y)
    have c:ContDiff ℝ (⊤:ℕ∞) fun y=>ψ (update x i y) := h.comp (contDiff_update _ x i)
    have d:HasCompactSupport fun y=>ψ (update x i y) := k.comp_isClosedEmbedding (isClosedEmbedding_update x i)
    have e y m:fderiv ℝ (fun y=>ψ (update x i y)) y (ee m)=fderiv ℝ ψ (update x i y) (Pi.single i (ee m)) := by
      erw [((h1.differentiable (by simp) _).hasFDerivAt.comp y (hasFDerivAt_update x (i:=i) y)).fderiv]
      --> ⊢ (fderiv ℝ ψ (update x i y) ∘SL ContinuousLinearMap.pi (Pi.single i (ContinuousLinearMap.id ℝ Space))) (ee m) = …
      rw [ContinuousLinearMap.comp_apply];congr 1;funext j
      --> j : Fin n
      --> ⊢ (ContinuousLinearMap.pi (Pi.single i (ContinuousLinearMap.id ℝ Space))) (ee m) j = Pi.single i (ee m) j
      by_cases z:j=i
      --> z : j = i
      · subst z;/-> t : HI volume (fun x => F j x + kap⁻¹ * ∑ i, PJ (g i) ψ j x * ψ x) ((∫ (x : CF n), F j x) + kap⁻¹ * ∑ i, ∫ (x : CF n), PJ (g i) ψ j x * ψ x);  c : ContDiff ℝ ↑⊤ fun y => ψ (update x j y);  d : HasCompactSupport fun y => ψ (update x j y)  ⊢ (ContinuousLinearMap.pi (Pi.single j (ContinuousLinearMap.id ℝ Space))) (ee m) j = Pi.single j (ee m) j -/ simp
      --> z : ¬j = i
      · simp [z]
    have v := (hi ((gri (c.of_le (by simp)) d).fun_add ((bm2 c.continuous d).mi u))).add ((HI.sum univ fun a=>(hi ((bm c.continuous d).mi (hg a).int)).mul (∫ y,g a y*ψ (update x i y))).mul kap⁻¹)
    --> v : HI volume (fun x_1 => gr (fun y => ψ (update x i y)) x_1 + U x_1 * ψ (update x i x_1) ^ 2 + kap⁻¹ * ∑ i_1, (∫ (y : Space), g i_1 y * ψ (update x i y)) * (g i_1 x_1 * ψ (update x i x_1))) ((∫ (x_1 : Space), gr (fun y => ψ (update x i y)) x_1 + U x_1 * ψ (update x i x_1) ^ 2) + kap⁻¹ * ∑ i_1, (∫ (y : Space), g i_1 y * ψ (update x i y)) * ∫ (x_1 : Space), g i_1 x_1 * ψ (update x i x_1))
    simp only [Pi.zero_apply,integral_zero]
    --> ⊢ 0 ≤ ∫ (y : Space), F i (update x i y) + kap⁻¹ * ∑ i_1, PJ (g i_1) ψ i (update x i y) * ψ (update x i y)
    refine (H _ c d).trans_eq (v.cg (fun y=>?_) (by simp only [sq])).2.symm
    --> y : Space
    --> ⊢ gr (fun y => ψ (update x i y)) y + U y * ψ (update x i y) ^ 2 + kap⁻¹ * ∑ i_1, (∫ (y : Space), g i_1 y * ψ (update x i y)) * (g i_1 y * ψ (update x i y)) = …
    simp only [F,gr,e,PJ,update_self,update_idem];congr! 3;/-> x✝ : I;  a✝ : x✝ ∈ univ  ⊢ (∫ (y : Space), g x✝ y * ψ (update x i y)) * (g x✝ y * ψ (update x i y)) = (g x✝ y * ∫ (y : Space), g x✝ y * ψ (update x i y)) * ψ (update x i y) -/ ring
  refine (sum_nonneg (s:=univ) fun i _=>s i).trans ?_
  --> ⊢ ∑ i, ((∫ (x : CF n), F i x) + kap⁻¹ * ∑ a, ∫ (x : CF n), PJ (g a) ψ i x * ψ x) ≤ …
  rw [sum_add_distrib,←mul_sum,sum_comm]
  --> ⊢ (∑ x, ∫ (x_1 : CF n), F x x_1) + kap⁻¹ * ∑ y, ∑ x, ∫ (x_1 : CF n), PJ (g y) ψ x x_1 * ψ x_1 ≤ …
  have := kap0
  --> this : 0 < kap
  gcongr with a
  --> a : I;  a✝ : a ∈ univ
  --> ⊢ ∑ x, ∫ (x_1 : CF n), PJ (g a) ψ x x_1 * ψ x_1 ≤ 2 * ∫ (y : Space), g a y * g a y
  rw [←sum_filter_add_sum_filter_not univ (fun i:Fin n=>i.1<up),two_mul]
  --> ⊢ (∑ x with ↑x < up, …) + ∑ x with ¬↑x < up, ∫ (x_1 : CF n), PJ (g a) ψ x x_1 * ψ x_1 ≤ (∫ (y : Space), g a y * g a y) + ∫ (y : Space), g a y * g a y
  apply add_le_add <;> exact bessel (hg a) b o _ fun i hi j hj e=>p i j e (by simp at hi hj;omega)
def nu (A:Fin 13):Space := (nuclei.get A).2
lemma nue:nuclei=List.ofFn fun A=>(18,nu A) := rfl
lemma nud {A B} (h:A≠B):7.1 ≤ ‖nu A-nu B‖ := by
  have p:nuclei.Pairwise fun a b=>(7.1:ℝ)^2 ≤ ‖a.2-b.2‖^2 := by simp only [nsq];simp [nuclei];norm_num
  rw [nue,List.pairwise_ofFn] at p
  apply le_of_sq_le_sq _ (norm_nonneg _)
  rcases h.lt_or_gt with h|h
  · exact p h
  · rw [norm_sub_rev];exact p h
def NR:ℝ := ∑ A,∑ B,1/‖nu A-nu B‖
def Vn (y:Space):ℝ := ∑ A,18/‖y-nu A‖
lemma pote (x:CF n):coulomb nuclei x+nuclearRepulsion nuclei=1/2*(∑ i,∑ j,1/‖x i-x j‖)-∑ i,Vn (x i)+162*NR := by
  have a m (z:CF m):nuclearRepulsion (List.ofFn fun A=>(18,z A))=162*∑ A,∑ B,1/‖z A-z B‖ := by
    induction m with
    --> z : CF 0
    | zero => simp [nuclearRepulsion]
    | succ m ih =>
      --> ih : ∀ (z : CF m), nuclearRepulsion (List.ofFn fun A => (18, z A)) = 162 * ∑ A, ∑ B, 1 / ‖z A - z B‖
      --> z : CF (m + 1)
      rw [List.ofFn_succ,nuclearRepulsion,ih]
      --> ⊢ (List.map (fun m_1 => (18, z 0).1 * m_1.1 / ‖(18, z 0).2 - m_1.2‖) (List.ofFn fun i => (18, z i.succ))).sum + 162 * ∑ A, ∑ B, 1 / ‖z A.succ - z B.succ‖ = 162 * ∑ A, ∑ B, 1 / ‖z A - z B‖
      simp [Fin.sum_univ_succ,List.sum_ofFn,sum_add_distrib,norm_sub_rev (z 0),div_eq_mul_inv,←mul_sum];/-> ⊢ 18 * 18 * ∑ i, ‖z i.succ - z 0‖⁻¹ + 162 * ∑ x, ∑ x_1, ‖z x.succ - z x_1.succ‖⁻¹ = 162 * (∑ i, ‖z i.succ - z 0‖⁻¹ + (∑ i, ‖z i.succ - z 0‖⁻¹ + ∑ x, ∑ x_1, ‖z x.succ - z x_1.succ‖⁻¹)) -/ ring
  rw [nue,a,coulomb,sum_sub_distrib]
  --> ⊢ ∑ x_1, ∑ j < x_1, 1 / ‖x x_1 - x j‖ - ∑ x_1, (List.map (fun n => n.1 / ‖x x_1 - n.2‖) (List.ofFn fun A => (18, nu A))).sum + 162 * ∑ A, ∑ B, 1 / ‖nu A - nu B‖ = …
  simp only [List.map_ofFn,List.sum_ofFn,comp,Vn,NR];congr 2
  --> ⊢ ∑ x_1, ∑ j < x_1, 1 / ‖x x_1 - x j‖ = 1 / 2 * ∑ i, ∑ j, 1 / ‖x i - x j‖
  have e i j:1/‖x i-x j‖=(if j< i then 1/‖x i-x j‖ else 0)+(if i<j then 1/‖x j-x i‖ else 0) := by
    rcases lt_trichotomy i j with h|h|h
    --> h : i < j
    · simp [h,h.not_gt,norm_sub_rev]
    --> h : i = j
    · simp [h]
    --> h : j < i
    · simp [h,h.not_gt]
  conv_rhs => enter [2,2,i,2,j];rw [e]
  --> ⊢ ∑ x_1, ∑ j < x_1, 1 / ‖x x_1 - x j‖ = 1 / 2 * ∑ i, ∑ j, ((if j < i then 1 / ‖x i - x j‖ else 0) + if i < j then 1 / ‖x j - x i‖ else 0)
  simp only [sum_add_distrib];rw [sum_comm (f:=fun i j=>if i<j then 1/‖x j-x i‖ else 0)]
  --> ⊢ ∑ x_1, ∑ j < x_1, 1 / ‖x x_1 - x j‖ = 1 / 2 * ((∑ x_1, ∑ x_2, if x_2 < x_1 then 1 / ‖x x_1 - x x_2‖ else 0) + ∑ y, ∑ x_1, if x_1 < y then 1 / ‖x y - x x_1‖ else 0)
  simp only [←sum_filter,filter_gt_eq_Iio];/-> ⊢ ∑ x_1, ∑ j < x_1, 1 / ‖x x_1 - x j‖ = 1 / 2 * (∑ x_1, ∑ j < x_1, 1 / ‖x x_1 - x j‖ + ∑ x_1, ∑ j < x_1, 1 / ‖x x_1 - x j‖) -/ ring
lemma BI.vn {f} (h:BI f):HI volume (fun y=>Vn y*f y) (∑ A,18*∫ y,f y/‖nu A-y‖) :=
  (HI.sum univ fun A=>(hi (h.pot.choose_spec (nu A)).1).mul 18).cg (fun y=>by rw [Vn,sum_mul];congr! 1;rw [norm_sub_rev];ring) rfl
lemma BM.pot {F:CF n→ℝ} (h:BM F):Integrable fun x=>(coulomb nuclei x+nuclearRepulsion nuclei)*F x := by
  refine ((((isum fun i=>isum (h.ee i)).const_mul (1/2)).sub (isum fun i=>h.one i fun R=>(cutB continuous_const R).vn.1)).add (h.int.const_mul (162*NR))).congr (.of_forall fun x=>?_)
  --> x : CF n
  --> ⊢ (((fun x => 1 / 2 * ∑ i, ∑ i_1, 1 / ‖x i - x i_1‖ * F x) - fun x => ∑ i, Vn (x i) * F x) + fun x => 162 * NR * F x) x = … x
  simp only [pote,Pi.add_apply,Pi.sub_apply,←sum_mul];/-> ⊢ 1 / 2 * ((∑ i, ∑ i_1, 1 / ‖x i - x i_1‖) * F x) - (∑ i, Vn (x i)) * F x + 162 * NR * F x = (1 / 2 * ∑ i, ∑ j, 1 / ‖x i - x j‖ - ∑ i, Vn (x i) + 162 * NR) * F x -/ ring
lemma distinct {i j:Fin (n+1)} (e:j≠i):∀ᵐ x:CF (n+1),x i≠x j := …  -- left out, as it's proved elsewhere
end
def idx (r:ℝ):ℕ := Nat.findGreatest (fun i=>rr i ≤ r) (NN-1)
lemma N0:0<NN := by decide
lemma idl (r):idx r<NN := lt_of_le_of_lt (Nat.findGreatest_le _) (by decide)
@[fun_prop] lemma idm:Measurable idx := Monotone.measurable fun _ _ h=>Nat.findGreatest_mono_left (fun _ k=>le_trans k h) _
lemma rN:rr NN=3.55 := by simp [rr]
attribute [local irreducible] NN
lemma pint {X:Type} [MeasurableSpace X] {μ:Measure X} {f:ℕ→X→ℝ} (h:∀ i,Integrable (f i) μ) {r:X→ℝ} (m:Measurable r):Integrable (fun x=>f (idx (r x)) x) μ := by
  refine (integrable_finset_sum (range NN) fun i _=>(h i).indicator ((idm.comp m) (measurableSet_singleton i))).congr (.of_forall fun x=>?_)
  --> x : X
  --> ⊢ (fun a => ∑ i ∈ range NN, (idx ∘ r ⁻¹' {i}).indicator (f i) a) x = (fun x => f (idx (r x)) x) x
  simp [Set.indicator,idl]
abbrev mR:Measure ℝ := volume.restrict (Set.Ioo 0 3.55)
lemma rint (f:ℕ→ℝ→ℝ) (h:∀ i,Continuous (f i)):Integrable (fun r=>f (idx r) r) mR := pint (fun i=>(h i).integrableOn_Icc.mono_set Set.Ioo_subset_Icc_self) measurable_id
def QQ (l i:ℕ) (r p u:ℝ):ℝ := r^2/2*p+(r^2*dv i-18*r+l*(l+1)/2)*u
def li (f:ℕ→ℝ) (i:ℕ) (r:ℝ):ℝ := f i+(r-rr i)*((f (i+1)-f i)/hh i)
lemma lid (f i r):HasDerivAt (li f i) ((f (i+1)-f i)/hh i) r := ((((hasDerivAt_id' r).sub_const _).mul_const _).const_add _).congr_deriv (one_mul _)
def FF (l i:ℕ) (r u:ℝ) (a:ℕ→ℝ):ℝ := r*li (dA l) i r*(u*u)+2*(r*u*∑ k∈range 3,li (dB l k) i r*a k)+∑ j∈range 3,∑ k∈range 3,li (CC l j k) i r*a j*a k
def U0:Space→ℝ := cut 3.55 fun x=>dv (idx ‖x‖)-18/‖x‖
lemma U0i:Integrable U0 := pint (f:=fun i=>cut 3.55 fun x=>dv i-18/‖x‖) (fun i=>((cutB (f:=fun _=>dv i) continuous_const 3.55).1.sub (cdiv (f:=fun _=>18) continuous_const 3.55 0)).congr (.of_forall fun x=>by by_cases h:‖x‖<3.55 <;> simp [cut,h])) measurable_norm
def gg (a:Fin 4) (k:ℕ):Space→ℝ := cut 3.55 fun x=>dG (ll a) k (idx ‖x‖)/‖x‖^2*(YY a).1 (‖x‖⁻¹•x)
lemma ggw (a k) {r:ℝ} (p:0<r) (q:r<3.55) (w:Sp):gg a k (r•w.1)=dG (ll a) k (idx r)/r^2*(YY a).1 w := by
  simp [gg,cut,nw p,q,smul_smul,p.ne']
lemma ll3 (a):ll a<3 := by revert a;/-> ⊢ ∀ (a : Fin 4), ll a < 3 -/ decide
section
variable (H:Facts)
include H
lemma rm {i j} (h:i ≤ j) (k:j ≤ NN):rr i ≤ rr j := …  -- left out, as it's much like another proof
lemma rp {i} (h:i ≤ NN):0 ≤ rr i := H.2.1.1 ▸ rm H i.zero_le h
lemma idc {r} (p:0 ≤ r) (q:r<3.55):rr (idx r) ≤ r ∧ r<rr (idx r+1) := by
  refine ⟨Nat.findGreatest_spec (P:=fun i=>rr i ≤ r) (Nat.zero_le _) (H.2.1.1.trans_le p),?_⟩
  --> ⊢ r < rr (idx r + 1)
  by_cases e:idx r+1=NN
  --> e : idx r + 1 = NN
  · rwa [e,rN]
  --> e : ¬idx r + 1 = NN
  exact not_le.1 (Nat.findGreatest_is_greatest (P:=fun i=>rr i ≤ r) (n:=NN-1) (k:=idx r+1) (Nat.lt_succ_self _) (by have := idl r;/-> this : idx r < NN  ⊢ idx r + 1 ≤ NN - 1 -/ omega))
lemma cells (f:ℕ→ℝ→ℝ) (h:∀ i,Continuous (f i)):∫ r,f (idx r) r ∂mR=∑ i∈range NN,∫ r in rr i..rr (i+1),f i r := by
  have e i (k:i<NN):Set.EqOn (f i) (fun r=>f (idx r) r) (Set.uIoo (rr i) (rr (i+1))) := fun r m=>by
    --> i : ℕ;  k : i < NN;  r : ℝ;  m : r ∈ Set.uIoo (rr i) (rr (i + 1))  ⊢ f i r = (fun r => f (idx r) r) r
    rw [Set.uIoo_of_le (rm H i.le_succ k)] at m
    --> m : r ∈ Set.Ioo (rr i) (rr i.succ)
    have c := idc H ((rp H k.le).trans m.1.le) (m.2.trans_le (rN ▸ rm H k le_rfl))
    --> c : rr (idx r) ≤ r ∧ r < rr (idx r + 1)
    have a:¬i+1 ≤ idx r := fun z=>by linarith [rm H z (idl r).le,m.2,c.1]
    have b:¬idx r+1 ≤ i := fun z=>by linarith [rm H z k.le,m.1,c.2]
    simp only [show idx r=i by omega]
  rw [sum_congr rfl fun i k=>intervalIntegral.integral_congr_uIoo (e i (mem_range.1 k)),intervalIntegral.sum_integral_adjacent_intervals fun i k=>((h i).intervalIntegrable _ _).congr_uIoo (e i k),rN,H.2.1.1,ioo (by norm_num)]
lemma ric {l i} (hl:l<3) (hi:i<NN) {r} (r0:rr i ≤ r) (r1:r ≤ rr (i+1)) {u:ℝ→ℝ} {a:ℕ→ℝ→ℝ} {p} (d:HasDerivAt u p r) (e:∀ k,HasDerivAt (a k) (dG l k i*u r) r):∃ D,HasDerivAt (fun r=>FF l i r (u r) (a · r)) D r ∧ 0 ≤ D+QQ l i r (p^2) (u r^2) := by
  have x := hasDerivAt_id' r
  --> x : HasDerivAt (fun x => x) 1 r
  refine ⟨_,(((x.fun_mul (lid _ i r)).fun_mul (d.fun_mul d)).fun_add (((x.fun_mul d).fun_mul (HasDerivAt.fun_sum fun k _=>(lid _ i r).fun_mul (e k))).const_mul 2)).fun_add (HasDerivAt.fun_sum fun j _=>HasDerivAt.fun_sum fun k _=>((lid _ i r).fun_mul (e j)).fun_mul (e k)),?_⟩
  have h := H.2.1.2 i hi
  --> h : 0 < hh i  ⊢ (long)
  have z := rp H hi.le
  --> z : 0 ≤ rr i  ⊢ (long)
  have w:WW i ≤ r^2*dv i-18*r := by
    refine sub_le_sub ?_ (by linarith)
    --> ⊢ min (rr i ^ 2 * dv i) (rr (i + 1) ^ 2 * dv i) ≤ r ^ 2 * dv i
    have := z.trans r0
    --> this : 0 ≤ r
    rcases le_total 0 (dv i) with k|k
    --> k : 0 ≤ dv i
    · exact min_le_of_left_le (by gcongr)
    --> k : dv i ≤ 0
    · exact min_le_of_right_le (mul_le_mul_of_nonpos_right (by gcongr) k)
  have R:rr (i+1)=rr i+hh i := by simp [hh]
  obtain ⟨t,ht⟩:∃ t,r=rr i+t*hh i := ⟨(r-rr i)/hh i,by field_simp;/-> ⊢ r = rr i + (r - rr i) -/ ring⟩
  have t0:0 ≤ t := by nlinarith only [ht,h,r0]
  have t1:0 ≤ 1-t := by nlinarith only [ht,h,r1,R]
  have L f:li f i r=f i+t*(f (i+1)-f i) := by rw [li,ht];field_simp;/-> ⊢ f i * hh i + (rr i + t * hh i - rr i) * (f (i + 1) - f i) = hh i * (f i + t * (f (i + 1) - f i)) -/ ring
  let v (k:ℕ) := if k=0 then r*p else if k=1 then u r else a (k-2) r
  have A := mul_nonneg t1 (H.2.2.2.1 l hl i hi 0 (by simp) v)
  --> A : 0 ≤ (1 - t) * ∑ i_1 ∈ range 5, ∑ j ∈ range 5, v i_1 * (fun j k => MM l i (i + 0) (min j k) (max j k)) i_1 j * v j
  --> ⊢ (long)
  have B := mul_nonneg t0 (H.2.2.2.1 l hl i hi 1 (by simp) v)
  --> B : 0 ≤ t * ∑ i_1 ∈ range 5, ∑ j ∈ range 5, v i_1 * (fun j k => MM l i (i + 1) (min j k) (max j k)) i_1 j * v j
  --> ⊢ (long)
  have c (y:ℝ):t*(1-t)*y ≤ |y| := (mul_le_mul_of_nonneg_left (le_abs_self y) (by positivity)).trans (mul_le_of_le_one_left (abs_nonneg _) (by nlinarith only [t0,t1]))
  have C := mul_le_mul_of_nonneg_right (c (hh i*∑ m∈range 3,(dB l m (i+1)-dB l m i)*dG l m i)) (sq_nonneg (u r))
  --> C : t * (1 - t) * (hh i * ∑ m ∈ range 3, (dB l m (i + 1) - dB l m i) * dG l m i) * u r ^ 2 ≤ |hh i * ∑ m ∈ range 3, (dB l m (i + 1) - dB l m i) * dG l m i| * u r ^ 2
  --> ⊢ (long)
  have W := mul_le_mul_of_nonneg_right w (sq_nonneg (u r))
  --> W : WW i * u r ^ 2 ≤ (r ^ 2 * dv i - 18 * r) * u r ^ 2  ⊢ (long)
  simp only [sum_range_succ,sum_range_zero,zero_add,L,QQ] at A B C ⊢
  --> C : t * (1 - t) * (hh i * ((dB l 0 (i + 1) - dB l 0 i) * dG l 0 i + (dB l 1 (i + 1) - dB l 1 i) * dG l 1 i + (dB l 2 (i + 1) - dB l 2 i) * dG l 2 i)) * u r ^ 2 ≤ |hh i * ((dB l 0 (i + 1) - dB l 0 i) * dG l 0 i + (dB l 1 (i + 1) - dB l 1 i) * dG l 1 i + (dB l 2 (i + 1) - dB l 2 i) * dG l 2 i)| * u r ^ 2
  --> ⊢ (long)
  simp [MM,v,CC,sum_range_succ,R,-abs_mul] at A B ⊢
  generalize u r=U at *
  --> U : ℝ;  e : ∀ (k : ℕ), HasDerivAt (a k) (dG l k i * U) r
  --> W : WW i * U ^ 2 ≤ (r ^ 2 * dv i - 18 * r) * U ^ 2;  C : … * U ^ 2 ≤ … * U ^ 2  ⊢ (long)
  generalize a 0 r=a0 at *
  --> a0 : ℝ  ⊢ (long)
  generalize a 1 r=a1 at *
  --> a1 : ℝ  ⊢ (long)
  generalize a 2 r=a2 at *
  --> a2 : ℝ  ⊢ (long)
  subst ht
  --> r0 : rr i ≤ rr i + t * hh i;  r1 : rr i + t * hh i ≤ rr (i + 1);  d : HasDerivAt u p (rr i + t * hh i)
  --> x : HasDerivAt (fun x => x) 1 (rr i + t * hh i)
  --> w : WW i ≤ (rr i + t * hh i) ^ 2 * dv i - 18 * (rr i + t * hh i)
  --> L : ∀ (f : ℕ → ℝ), li f i (rr i + t * hh i) = f i + t * (f (i + 1) - f i)
  --> e : ∀ (k : ℕ), HasDerivAt (a k) (dG l k i * U) (rr i + t * hh i)
  --> W : WW i * U ^ 2 ≤ ((rr i + t * hh i) ^ 2 * dv i - 18 * (rr i + t * hh i)) * U ^ 2  ⊢ (long)
  linear_combination A+B+2*C+W
lemma radial {l} (hl:l<3) {u p:ℝ→ℝ} (d:∀ r,HasDerivAt u (p r) r) (c:Continuous p):0 ≤ (∫ r,QQ l (idx r) r (p r^2) (u r^2) ∂mR)+∑ k∈range 3,(∫ r,dG l k (idx r)*u r ∂mR)^2 := by
  have cu:Continuous u := continuous_iff_continuousAt.2 fun r=>(d r).continuousAt
  have cq i:Continuous fun r=>QQ l i r (p r^2) (u r^2) := by unfold QQ;/-> ⊢ Continuous fun r => r ^ 2 / 2 * p r ^ 2 + (r ^ 2 * dv i - 18 * r + ↑l * (↑l + 1) / 2) * u r ^ 2 -/ fun_prop
  let a n k := ∑ i∈range n,∫ r in rr i..rr (i+1),dG l k i*u r
  have K n (h:n ≤ NN):0 ≤ (∑ i∈range n,∫ r in rr i..rr (i+1),QQ l i r (p r^2) (u r^2))+FF l n (rr n) (u (rr n)) (a n) := by
    induction n with
    --> h : 0 ≤ NN  ⊢ 0 ≤ (∑ i ∈ range 0, …) + FF l 0 (rr 0) (u (rr 0)) (a 0)
    | zero => simp [FF,a,H.2.1.1]
    | succ i ih =>
      --> i : ℕ
      --> ih : i ≤ NN → 0 ≤ (∑ i ∈ range i, ∫ (r : ℝ) in rr i..rr (i + 1), QQ l i r (p r ^ 2) (u r ^ 2)) + FF l i (rr i) (u (rr i)) (a i)
      --> h : i + 1 ≤ NN
      --> ⊢ 0 ≤ (∑ i ∈ range (i + 1), …) + FF l (i + 1) (rr (i + 1)) (u (rr (i + 1))) (a (i + 1))
      have ih := ih (by omega)
      --> ih : 0 ≤ (∑ i ∈ range i, ∫ (r : ℝ) in rr i..rr (i + 1), QQ l i r (p r ^ 2) (u r ^ 2)) + FF l i (rr i) (u (rr i)) (a i)
      have o:rr i ≤ rr (i+1) := rm H i.le_succ h
      let G r := FF l i r (u r) (fun k=>a i k+∫ s in rr i..r,dG l k i*u s)+∫ s in rr i..r,QQ l i s (p s^2) (u s^2)
      have g r (m:r∈Set.Icc (rr i) (rr (i+1))):DifferentiableAt ℝ G r ∧ 0 ≤ deriv G r := by
        obtain ⟨D,x,y⟩ := ric H hl h m.1 m.2 (d r) (fun k=>((cu.const_mul (dG l k i)).integral_hasStrictDerivAt (rr i) r).hasDerivAt.const_add (a i k))
        --> D : ℝ
        --> x : HasDerivAt (fun r => FF l i r (u r) fun x => a i x + ∫ (x_1 : ℝ) in rr i..r, dG l x i * u x_1) D r
        --> y : 0 ≤ D + QQ l i r (p r ^ 2) (u r ^ 2)
        have z:HasDerivAt G _ r := x.fun_add ((cq i).integral_hasStrictDerivAt (rr i) r).hasDerivAt
        --> z : HasDerivAt G (D + QQ l i r (p r ^ 2) (u r ^ 2)) r
        exact ⟨z.differentiableAt,z.deriv ▸ y⟩
      have m := monotoneOn_of_deriv_nonneg (convex_Icc _ _) (fun r m=>(g r m).1.continuousAt.continuousWithinAt) (fun r m=>(g r (interior_subset m)).1.differentiableWithinAt) (fun r m=>(g r (interior_subset m)).2) ⟨le_rfl,o⟩ ⟨o,le_rfl⟩ o
      --> m : G (rr i) ≤ G (rr (i + 1))
      have e f:li f i (rr (i+1))=li f (i+1) (rr (i+1)) := by
        rw [li,←hh,mul_div_cancel₀ _ (H.2.1.2 i h).ne'];/-> ⊢ f i + (f (i + 1) - f i) = li f (i + 1) (rr (i + 1)) -/ simp [li]
      have e2 U b:FF l i (rr (i+1)) U b=FF l (i+1) (rr (i+1)) U b := by simp only [FF,e]
      simp only [G,e2,intervalIntegral.integral_same,add_zero] at m
      --> m : (FF l i (rr i) (u (rr i)) fun k => a i k) ≤ (FF l (i + 1) (rr (i + 1)) (u (rr (i + 1))) fun k => a i k + ∫ (s : ℝ) in rr i..rr (i + 1), dG l k i * u s) + ∫ (s : ℝ) in rr i..rr (i + 1), QQ l i s (p s ^ 2) (u s ^ 2)
      rw [sum_range_succ,show a (i+1)=fun k=>a i k+∫ s in rr i..rr (i+1),dG l k i*u s from funext fun k=>sum_range_succ _ _]
      --> ⊢ 0 ≤ ((∑ x ∈ range i, ∫ (r : ℝ) in rr x..rr (x + 1), QQ l x r (p r ^ 2) (u r ^ 2)) + …) + FF l (i + 1) (rr (i + 1)) (u (rr (i + 1))) fun k => a i k + ∫ (s : ℝ) in rr i..rr (i + 1), dG l k i * u s
      linarith only [m,ih]
  rw [cells H _ cq]
  --> ⊢ 0 ≤ (∑ i ∈ range NN, ∫ (r : ℝ) in rr i..rr (i + 1), QQ l i r (p r ^ 2) (u r ^ 2)) + …
  have e k:∫ r,dG l k (idx r)*u r ∂mR=a NN k := cells H (fun i r=>dG l k i*u r) (by fun_prop)
  refine (K NN le_rfl).trans_eq (congrArg _ ?_)
  --> ⊢ FF l NN (rr NN) (u (rr NN)) (a NN) = ∑ k ∈ range 3, (∫ (r : ℝ), dG l k (idx r) * u r ∂mR) ^ 2
  obtain ⟨A,B⟩ := H.2.2.2.2.1 l hl
  --> A : dA l NN = 0
  --> B : ∀ k < 3, dB l k NN = 0 ∧ dG l k 0 = 0 ∧ ∀ j < 3, CC l j k NN = ↑(if j = k then 1 else 0)
  have b k h := (B k h).1
  --> b : ∀ k < 3, dB l k NN = 0
  have c k h := (B k h).2.2
  --> c : ∀ k < 3, ∀ j < 3, CC l j k NN = ↑(if j = k then 1 else 0)
  simp only [e]
  --> ⊢ FF l NN (rr NN) (u (rr NN)) (a NN) = ∑ x ∈ range 3, a NN x ^ 2
  simp [FF,li,sum_range_succ,A,b,c,sq]
omit H in
lemma pyth (f:VS):∫ w,(f.1 w.1-∑ a,av (f*YY a)*(YY a).1 w.1)^2 ∂sg=av (f*f)-∑ a,av (f*YY a)^2 := by
  trans av ((f-∑ a,av (f*YY a)•YY a)*(f-∑ a,av (f*YY a)•YY a))
  --> ⊢ … = av ((f - ∑ a, av (f * YY a) • YY a) * (f - ∑ a, av (f * YY a) • YY a))
  · rw [avd];/-> ⊢ … = ∫ (w : ↑Sp), ↑… ↑w ∂sg -/ simp [sq]
  --> ⊢ av ((f - ∑ a, av (f * YY a) • YY a) * (f - ∑ a, av (f * YY a) • YY a)) = av (f * f) - ∑ a, av (f * YY a) ^ 2
  simp [mul_sub,sub_mul,mul_sum,sum_mul,YO,mul_comm (YY _) f,sq]
lemma atom {f:Space→ℝ} (h:ContDiff ℝ (⊤:ℕ∞) f) (cs:HasCompactSupport f):∃ E,HI volume (fun x=>cut 3.55 (gr f) x+U0 x*f x^2) E ∧ ((∀ a (k:Fin 3),BM (gg a k))→0 ≤ E+kap⁻¹*∑ a,∑ k:Fin 3,(∫ x,gg a k x*f x)^2) := by
  have c := h.continuous
  --> c : Continuous f
  have h' : ContDiff ℝ (⊤:ℕ∞) (fderiv ℝ f) := h.fderiv_right (by simp)
  have c' := h'.continuous
  --> c' : Continuous (fderiv ℝ f)
  have cg:Continuous (gr f) := by unfold gr;/-> ⊢ Continuous fun x => ∑ k, (fderiv ℝ f x) (ee k) ^ 2 / 2 -/ fun_prop
  let F (r:ℝ):VS := ⟨fun x=>f (r•x),show ContDiff ℝ (⊤:ℕ∞) _ by fun_prop⟩
  let P (r:ℝ):VS := ⟨fun x=>fderiv ℝ f (r•x) x,(h'.comp (contDiff_const_smul r)).clm_apply contDiff_id⟩
  have d r (w:Sp):HasDerivAt (fun r=>(F r).1 w) ((P r).1 w) r := (h.differentiable (by simp) _).hasFDerivAt.comp_hasDerivAt r (by simpa using (hasDerivAt_id' r).smul_const w.1)
  let u a r := av (F r*YY a)
  let p a r := av (P r*YY a)
  have cP a:Continuous fun z:ℝ×Sp=>fderiv ℝ f (z.1•z.2.1) z.2.1*(YY a).1 z.2 := by fun_prop
  have du a r:HasDerivAt (u a) (p a r) r := sder (F:=fun r w=>f (r•w.1)*(YY a).1 w) (G:=fun r w=>(P r).1 w*(YY a).1 w) (by fun_prop) (cP a) (fun r w=>(d r w).mul_const _) r
  have cp a:Continuous (p a) := scont (cP a)
  have cu a:Continuous (u a) := continuous_iff_continuousAt.2 fun r=>(du a r).continuousAt
  let Z i (z:ℝ×Sp) := QQ 2 i z.1 ((fderiv ℝ f (z.1•z.2.1) z.2.1-∑ a,p a z.1*(YY a).1 z.2)^2) ((f (z.1•z.2.1)-∑ a,u a z.1*(YY a).1 z.2)^2)
  have iz:Integrable (fun z=>Z (idx z.1) z) (mR.prod sg) := pint (fun i=>by
    --> i : ℕ  ⊢ Integrable (Z i) (mR.prod sg)
    rw [Measure.restrict_prod_eq_prod_univ]
    --> ⊢ Integrable (Z i) ((volume.prod sg).restrict (Set.Ioo 0 3.55 ×ˢ Set.univ))
    exact ((show Continuous (Z i) by unfold Z QQ;fun_prop).continuousOn.integrableOn_compact (isCompact_Icc.prod isCompact_univ)).mono_set (Set.prod_mono Set.Ioo_subset_Icc_self le_rfl)) measurable_fst
  have z0:0 ≤ ∫ r,∫ w,Z (idx r) (r,w) ∂sg ∂mR := by
    rw [integral_integral_swap iz];refine integral_nonneg fun w=>?_
    --> w : ↑Sp  ⊢ 0 w ≤ ∫ (x : ℝ), Z (idx x) (x, w) ∂mR
    have := radial H (l:=2) (by simp) (fun r=>(d r w).fun_sub (HasDerivAt.fun_sum (u:=univ) fun a _=>(du a r).mul_const ((YY a).1 w))) (by dsimp only [P];/-> ⊢ Continuous fun r => (fderiv ℝ f (r • ↑w)) ↑w - ∑ i, p i r * ↑(YY i) ↑w -/ fun_prop)
    --> this : 0 ≤ ∫ (r : ℝ), QQ 2 (idx r) r ((↑(P r) ↑w - ∑ i, p i r * ↑(YY i) ↑w) ^ 2) ((↑(F r) ↑w - ∑ i, u i r * ↑(YY i) ↑w) ^ 2) ∂mR + ∑ k ∈ range 3, (∫ (r : ℝ), dG 2 k (idx r) * (↑(F r) ↑w - ∑ i, u i r * ↑(YY i) ↑w) ∂mR) ^ 2
    rwa [sum_eq_zero (s:=range 3) (fun k hk=>by simp [H.2.2.2.2.2.1 k (mem_range.1 hk) _ (idl _)]),add_zero] at this
  let T i (r:ℝ) := r^2*(∫ w,gr f (r•w.1) ∂sg)+(r^2*dv i-18*r)*∫ w,f (r•w.1)^2 ∂sg
  have K := ((hi iz.integral_prod_left).add (HI.sum univ fun a=>hi (rint (fun i r=>QQ (ll a) i r (p a r^2) (u a r^2)) (by unfold QQ;fun_prop)))).le (hi (rint T (by unfold T;fun_prop))) (.of_forall fun r=>by
    --> r : ℝ
    --> ⊢ ∫ (y : ↑Sp), Z (idx (r, y).1) (r, y) ∂sg + ∑ i, QQ (ll i) (idx r) r (p i r ^ 2) (u i r ^ 2) ≤ T (idx r) r
    have e:av (∑ k,Lr k (F r)*Lr k (F r)+r^2•(P r*P r))=2*r^2*∫ w,gr f (r•w.1) ∂sg := by
      rw [avd,←integral_const_mul];congr 1;ext w
      --> w : ↑Sp  ⊢ ↑(∑ k, (Lr k) (F r) * (Lr k) (F r) + r ^ 2 • (P r * P r)) ↑w = 2 * r ^ 2 * gr f (r • ↑w)
      have D:fderiv ℝ (F r).1 w=r•fderiv ℝ f (r•w.1) := fderiv_comp_smul r
      have E:(P r).1 w=∑ k,w.1 k*fderiv ℝ f (r•w.1) (ee k) := by
        have:w.1=∑ k,w.1 k•ee k := by ext k;/-> k : Fin 3  ⊢ (↑w).ofLp k = (∑ k, (↑w).ofLp k • ee k).ofLp k -/ fin_cases k <;> simp [Fin.sum_univ_three]
        simpa using congrArg (fderiv ℝ f (r•w.1)) this
      have s := congrArg (·*(2*r^2*gr f (r•w.1))) (ssq w)
      --> s : ((↑w).ofLp 0 ^ 2 + (↑w).ofLp 1 ^ 2 + (↑w).ofLp 2 ^ 2) * (2 * r ^ 2 * gr f (r • ↑w)) = 1 * (2 * r ^ 2 * gr f (r • ↑w))
      simp only [gr,Fin.sum_univ_three] at s
      --> s : … * (2 * r ^ 2 * ((fderiv ℝ f (r • ↑w)) (ee 0) ^ 2 / 2 + (fderiv ℝ f (r • ↑w)) (ee 1) ^ 2 / 2 + (fderiv ℝ f (r • ↑w)) (ee 2) ^ 2 / 2)) = 1 * (2 * r ^ 2 * ((fderiv ℝ f (r • ↑w)) (ee 0) ^ 2 / 2 + (fderiv ℝ f (r • ↑w)) (ee 1) ^ 2 / 2 + (fderiv ℝ f (r • ↑w)) (ee 2) ^ 2 / 2))
      simp [Fin.sum_univ_three,Lap,D,E,Jr,gr]
      linear_combination s
    have g := gap (F r)
    --> g : 6 * av (F r * F r) + ∑ a, (2 * ↑(ll a) - 6) * av (F r * YY a) ^ 2 ≤ av (∑ k, (Lr k) (F r) * (Lr k) (F r))
    rw [map_add,map_smul,smul_eq_mul] at e
    --> e : av (∑ k, (Lr k) (F r) * (Lr k) (F r)) + r ^ 2 * av (P r * P r) = 2 * r ^ 2 * ∫ (w : ↑Sp), gr f (r • ↑w) ∂sg
    simp only [Z,T,QQ]
    --> ⊢ ∫ (y : ↑Sp), r ^ 2 / 2 * ((fderiv ℝ f (r • ↑y)) ↑y - ∑ x, p x r * ↑(YY x) ↑y) ^ 2 + (r ^ 2 * dv (idx r) - 18 * r + ↑2 * (↑2 + 1) / 2) * (f (r • ↑y) - ∑ x, u x r * ↑(YY x) ↑y) ^ 2 ∂sg + ∑ i, (r ^ 2 / 2 * p i r ^ 2 + (r ^ 2 * dv (idx r) - 18 * r + ↑(ll i) * (↑(ll i) + 1) / 2) * u i r ^ 2) ≤ r ^ 2 * ∫ (w : ↑Sp), gr f (r • ↑w) ∂sg + (r ^ 2 * dv (idx r) - 18 * r) * ∫ (w : ↑Sp), f (r • ↑w) ^ 2 ∂sg
    rw [integral_add (by sint) (by sint),integral_const_mul,integral_const_mul]
    --> ⊢ r ^ 2 / 2 * ∫ (a : ↑Sp), ((fderiv ℝ f (r • ↑a)) ↑a - ∑ x, p x r * ↑(YY x) ↑a) ^ 2 ∂sg + … * ∫ (a : ↑Sp), (f (r • ↑a) - ∑ x, u x r * ↑(YY x) ↑a) ^ 2 ∂sg + … ≤ …
    erw [pyth (P r),pyth (F r)]
    --> ⊢ r ^ 2 / 2 * (av (P r * P r) - ∑ a, av (P r * YY a) ^ 2) + … * (av (F r * F r) - ∑ a, av (F r * YY a) ^ 2) + … ≤ …
    rw [show ∫ w,f (r•w.1)^2 ∂sg=av (F r*F r) by simp only [sq];/-> ⊢ ∫ (w : ↑Sp), f (r • ↑w) * f (r • ↑w) ∂sg = av (F r * F r) -/ rfl]
    --> ⊢ … ≤ … + (r ^ 2 * dv (idx r) - 18 * r) * av (F r * F r)
    generalize av (∑ k,Lr k (F r)*Lr k (F r))=y at e g
    --> y : ℝ;  e : y + r ^ 2 * av (P r * P r) = 2 * r ^ 2 * ∫ (w : ↑Sp), gr f (r • ↑w) ∂sg
    --> g : 6 * av (F r * F r) + ∑ a, (2 * ↑(ll a) - 6) * av (F r * YY a) ^ 2 ≤ y
    simp [Fin.sum_univ_four,ll,u,p] at g ⊢
    --> g : 6 * av (F r * F r) + (-(6 * av (F r * YY 0) ^ 2) + (2 - 6) * av (F r * YY 1) ^ 2 + (2 - 6) * av (F r * YY 2) ^ 2 + (2 - 6) * av (F r * YY 3) ^ 2) ≤ y
    --> ⊢ (long)
    linarith only [e,g])
  --> K : ∫ (x : ℝ), ∫ (y : ↑Sp), Z (idx (x, y).1) (x, y) ∂sg ∂mR + ∑ i, ∫ (x : ℝ), QQ (ll i) (idx x) x (p i x ^ 2) (u i x ^ 2) ∂mR ≤ ∫ (x : ℝ), T (idx x) x ∂mR
  have I := (cutB cg 3.55).1.fun_add ((bm2 c cs).mi U0i)
  --> I : Integrable (fun i => cut 3.55 (gr f) i + U0 i * f i ^ 2) volume
  refine ⟨kap*∫ r,T (idx r) r ∂mR,⟨I,?_⟩,fun b=>?_⟩
  --> ⊢ ∫ (x : Space), (fun x => cut 3.55 (gr f) x + U0 x * f x ^ 2) x = kap * ∫ (r : ℝ), T (idx r) r ∂mR
  · rw [ioo (by norm_num)]
    --> ⊢ ∫ (x : Space), (fun x => cut 3.55 (gr f) x + U0 x * f x ^ 2) x = kap * ∫ (r : ℝ) in 0..3.55, T (idx r) r
    refine pol I (by norm_num) (fun x h=>by simp [U0,cut,h]) fun r p q=>?_
    --> du : ∀ (a : Fin 4) (r : ℝ), HasDerivAt (u a) (p✝ a r) r;  cp : ∀ (a : Fin 4), Continuous (p✝ a)
    --> K : … + ∑ i, ∫ (x : ℝ), QQ (ll i) (idx x) x (p✝ i x ^ 2) (u i x ^ 2) ∂mR ≤ ∫ (x : ℝ), T (idx x) x ∂mR
    --> r : ℝ;  p : 0 < r;  q : r < 3.55
    --> ⊢ r ^ 2 * ∫ (w : ↑Sp), cut 3.55 (gr f) (r • ↑w) + U0 (r • ↑w) * f (r • ↑w) ^ 2 ∂sg = T (idx r) r
    simp only [U0,cut,nw p,if_pos q,T]
    --> ⊢ r ^ 2 * ∫ (w : ↑Sp), gr f (r • ↑w) + (dv (idx r) - 18 / r) * f (r • ↑w) ^ 2 ∂sg = r ^ 2 * ∫ (w : ↑Sp), gr f (r • ↑w) ∂sg + (r ^ 2 * dv (idx r) - 18 * r) * ∫ (w : ↑Sp), f (r • ↑w) ^ 2 ∂sg
    rw [integral_add (by sint) (by sint),integral_const_mul];/-> ⊢ r ^ 2 * (∫ (a : ↑Sp), gr f (r • ↑a) ∂sg + (dv (idx r) - 18 / r) * ∫ (a : ↑Sp), f (r • ↑a) ^ 2 ∂sg) = … -/ field_simp
  --> b : ∀ (a : Fin 4) (k : Fin 3), BM (gg a ↑k)
  --> ⊢ 0 ≤ kap * ∫ (r : ℝ), T (idx r) r ∂mR + kap⁻¹ * ∑ a, ∑ k, (∫ (x : Space), gg a (↑k) x * f x) ^ 2
  have e a (k:Fin 3):∫ x,gg a k x*f x=kap*∫ r,dG (ll a) k (idx r)*u a r ∂mR := by
    rw [ioo (by norm_num)]
    --> ⊢ ∫ (x : Space), gg a (↑k) x * f x = kap * ∫ (r : ℝ) in 0..3.55, dG (ll a) (↑k) (idx r) * u a r
    refine pol ((bm c cs).mi (b a k).int) (by norm_num) (fun x h=>by simp [gg,cut,h]) fun r p q=>?_
    --> du : ∀ (a : Fin 4) (r : ℝ), HasDerivAt (u a) (p✝ a r) r;  cp : ∀ (a : Fin 4), Continuous (p✝ a)
    --> K : … + ∑ i, ∫ (x : ℝ), QQ (ll i) (idx x) x (p✝ i x ^ 2) (u i x ^ 2) ∂mR ≤ ∫ (x : ℝ), T (idx x) x ∂mR
    --> r : ℝ;  p : 0 < r;  q : r < 3.55
    --> ⊢ r ^ 2 * ∫ (w : ↑Sp), gg a (↑k) (r • ↑w) * f (r • ↑w) ∂sg = dG (ll a) (↑k) (idx r) * u a r
    simp only [ggw _ _ p q,mul_assoc,integral_const_mul,mul_comm ((YY a).1 _)]
    --> ⊢ r ^ 2 * (dG (ll a) (↑k) (idx r) / r ^ 2 * ∫ (a_1 : ↑Sp), f (r • ↑a_1) * ↑(YY a) ↑a_1 ∂sg) = dG (ll a) (↑k) (idx r) * u a r
    change r^2*(_*u a r)=_
    --> ⊢ r ^ 2 * (dG (ll a) (↑k) (idx r) / r ^ 2 * u a r) = dG (ll a) (↑k) (idx r) * u a r
    field_simp
  have S := sum_nonneg (s:=univ) fun a _=>radial H (ll3 a) (du a) (cp a)
  --> S : 0 ≤ ∑ i, (∫ (r : ℝ), QQ (ll i) (idx r) r (p i r ^ 2) (u i r ^ 2) ∂mR + ∑ k ∈ range 3, (∫ (r : ℝ), dG (ll i) k (idx r) * u i r ∂mR) ^ 2)
  simp only [sum_add_distrib,Finset.sum_range] at S
  --> S : 0 ≤ ∑ x, ∫ (r : ℝ), QQ (ll x) (idx r) r (p x r ^ 2) (u x r ^ 2) ∂mR + ∑ x, ∑ i, (∫ (r : ℝ), dG (ll x) (↑i) (idx r) * u x r ∂mR) ^ 2
  simp only [e,mul_pow,←mul_sum]
  --> ⊢ 0 ≤ kap * ∫ (r : ℝ), T (idx r) r ∂mR + kap⁻¹ * (kap ^ 2 * ∑ i, ∑ i_1, (∫ (r : ℝ), dG (ll i) (↑i_1) (idx r) * u i r ∂mR) ^ 2)
  rw [sq kap,mul_assoc,inv_mul_cancel_left₀ kap0.ne',←mul_add]
  --> ⊢ 0 ≤ kap * (∫ (r : ℝ), T (idx r) r ∂mR + ∑ i, ∑ i_1, (∫ (r : ℝ), dG (ll i) (↑i_1) (idx r) * u i r ∂mR) ^ 2)
  exact mul_nonneg kap0.le (by linarith only [S,K,z0])
lemma gz (a) (k:Fin 3) {r} (p:0 ≤ r) (q:r<3.55):dG (ll a) k (idx r)=0 ∨ (0<rr (max (idx r) 1) ∧ rr (max (idx r) 1) ≤ r) := by
  by_cases e:idx r=0
  --> e : idx r = 0
  · left;rw [e];/-> ⊢ dG (ll a) (↑k) 0 = 0 -/ exact ((H.2.2.2.2.1 _ (ll3 a)).2 k k.2).2.1
  --> e : ¬idx r = 0
  right;rw [max_eq_left (by omega)]
  --> ⊢ 0 < rr (idx r) ∧ rr (idx r) ≤ r
  exact ⟨((rp H (Nat.zero_le _)).trans_lt (sub_pos.1 (H.2.1.2 0 N0))).trans_le (rm H (by omega) (idl r).le),(idc H p q).1⟩
lemma ggb (a) (k:Fin 3):BM (gg a k) := by
  have m := (vc (YY a)).measurable
  --> m : Measurable ↑(YY a)
  refine ⟨by rw [gg,cute];exact Measurable.indicator (by fun_prop) measurableSet_ball,?_,3.55,fun x h=>by contrapose! h;/-> x : Space;  h : 3.55 < ‖x‖  ⊢ gg a (↑k) x = 0 -/ exact if_neg h.not_gt⟩
  --> ⊢ ∃ C, ∀ (x : Space), ‖gg a (↑k) x‖ ≤ C
  obtain ⟨C,c⟩ := (isCompact_closedBall (0:Space) 1).exists_bound_of_continuousOn (vc (YY a)).continuousOn
  --> C : ℝ;  c : ∀ x ∈ Metric.closedBall 0 1, ‖↑(YY a) x‖ ≤ C
  obtain ⟨D,d⟩ := ((Set.finite_Iio NN).image fun i=>‖dG (ll a) k i‖/rr (max i 1)^2).bddAbove
  --> D : ℝ;  d : D ∈ upperBounds ((fun i => ‖dG (ll a) (↑k) i‖ / rr (max i 1) ^ 2) '' Set.Iio NN)
  refine ⟨max (D*C) 0,fun x=>?_⟩
  --> x : Space  ⊢ ‖gg a (↑k) x‖ ≤ max (D * C) 0
  unfold gg cut;split_ifs with h
  swap;/-> h : ¬‖x‖ < 3.55  ⊢ ‖0‖ ≤ max (D * C) 0 -/ simp
  --> h : ‖x‖ < 3.55
  --> ⊢ ‖(fun x => dG (ll a) (↑k) (idx ‖x‖) / ‖x‖ ^ 2 * ↑(YY a) (‖x‖⁻¹ • x)) x‖ ≤ max (D * C) 0
  refine le_max_of_le_left (norm_mul_le_of_le (le_trans ?_ (d ⟨_,idl ‖x‖,rfl⟩)) (c _ (by simp [norm_smul,inv_mul_le_one])))
  --> ⊢ ‖dG (ll a) (↑k) (idx ‖x‖) / ‖x‖ ^ 2‖ ≤ (fun i => ‖dG (ll a) (↑k) i‖ / rr (max i 1) ^ 2) (idx ‖x‖)
  rcases gz H a k (norm_nonneg x) h with e|⟨e,f⟩
  --> e : dG (ll a) (↑k) (idx ‖x‖) = 0
  · simp [e]
  --> e : 0 < rr (max (idx ‖x‖) 1);  f : rr (max (idx ‖x‖) 1) ≤ ‖x‖
  · simp only [norm_div,norm_pow,norm_norm];/-> ⊢ ‖dG (ll a) (↑k) (idx ‖x‖)‖ / ‖x‖ ^ 2 ≤ ‖dG (ll a) (↑k) (idx ‖x‖)‖ / rr (max (idx ‖x‖) 1) ^ 2 -/ gcongr
lemma ggn (a) (k:Fin 3):∫ x,gg a k x*gg a k x ≤ kap*GN (ll a) k := by
  rw [pol ((ggb H a k).mi (ggb H a k).int) (R:=3.55) (by norm_num) (fun x h=>by simp [gg,cut,h]) (g:=fun r=>dG (ll a) k (idx r)^2/r^2) (fun r p q=>by
    --> r : ℝ;  p : 0 < r;  q : r < 3.55
    --> ⊢ r ^ 2 * ∫ (w : ↑Sp), gg a (↑k) (r • ↑w) * gg a (↑k) (r • ↑w) ∂sg = dG (ll a) (↑k) (idx r) ^ 2 / r ^ 2
    simp only [ggw _ _ p q,mul_mul_mul_comm _ ((YY a).1 _),integral_const_mul]
    --> ⊢ r ^ 2 * (dG (ll a) (↑k) (idx r) / r ^ 2 * (dG (ll a) (↑k) (idx r) / r ^ 2) * ∫ (a_1 : ↑Sp), ↑(YY a) ↑a_1 * ↑(YY a) ↑a_1 ∂sg) = dG (ll a) (↑k) (idx r) ^ 2 / r ^ 2
    erw [←avd (YY a*YY a),YO,if_pos rfl];field_simp),←ioo (by norm_num)]
  --> ⊢ kap * ∫ (r : ℝ) in Set.Ioo 0 3.55, dG (ll a) (↑k) (idx r) ^ 2 / r ^ 2 ≤ kap * GN (ll a) ↑k
  refine mul_le_mul_of_nonneg_left ?_ kap0.le
  --> ⊢ ∫ (r : ℝ) in Set.Ioo 0 3.55, dG (ll a) (↑k) (idx r) ^ 2 / r ^ 2 ≤ GN (ll a) ↑k
  let f i (r:ℝ) := dG (ll a) k i^2/rr (max i 1)^2
  refine (integral_mono_of_nonneg (.of_forall fun r=>by positivity) (rint f fun _=>continuous_const) ?_).trans_eq ?_
  --> ⊢ (fun r => dG (ll a) (↑k) (idx r) ^ 2 / r ^ 2) ≤ᵐ[mR] fun r => f (idx r) r
  · filter_upwards [ae_restrict_mem measurableSet_Ioo] with r h
    --> r : ℝ;  h : r ∈ Set.Ioo 0 3.55  ⊢ dG (ll a) (↑k) (idx r) ^ 2 / r ^ 2 ≤ f (idx r) r
    rcases gz H a k h.1.le h.2 with e|⟨e,g⟩
    --> e : dG (ll a) (↑k) (idx r) = 0
    · simp [e,f]
    --> e : 0 < rr (max (idx r) 1);  g : rr (max (idx r) 1) ≤ r
    · unfold f;/-> ⊢ dG (ll a) (↑k) (idx r) ^ 2 / r ^ 2 ≤ dG (ll a) (↑k) (idx r) ^ 2 / rr (max (idx r) 1) ^ 2 -/ gcongr
  --> ⊢ ∫ (a : ℝ), f (idx a) a ∂mR = GN (ll a) ↑k
  rw [cells H f fun _=>continuous_const];/-> ⊢ ∑ i ∈ range NN, ∫ (r : ℝ) in rr i..rr (i + 1), f i r = GN (ll a) ↑k -/ simp only [f,intervalIntegral.integral_const,GN,hh,smul_eq_mul]
omit H in
lemma away {A B} (h:B≠A) (x:Space):7.1 ≤ ‖x-nu A‖+‖x-nu B‖ := (nud h).trans (by simpa using norm_sub_le (x-nu A) (x-nu B))
lemma oneb (f:Space→ℝ) (h:ContDiff ℝ (⊤:ℕ∞) f) (cs:HasCompactSupport f):0 ≤ (∫ y,gr f y+(∑ A,U0 (y-nu A))*f y^2)+kap⁻¹*∑ a:Fin 13×Fin 4×Fin 3,(∫ y,gg a.2.1 a.2.2 (y-nu a.1)*f y)^2 := by
  choose E e p using fun A=>atom H (f:=fun x=>f (x+nu A)) (by fun_prop) (cs.comp_homeomorph (Homeomorph.addRight (nu A)))
  --> E : Fin 13 → ℝ
  --> e : ∀ (A : Fin 13), HI volume (fun x => cut 3.55 (gr fun x => f (x + nu A)) x + U0 x * f (x + nu A) ^ 2) (E A)
  --> p : ∀ (A : Fin 13), (∀ (a : Fin 4) (k : Fin 3), BM (gg a ↑k)) → 0 ≤ E A + kap⁻¹ * ∑ a, ∑ k, (∫ (x : Space), gg a (↑k) x * f (x + nu A)) ^ 2
  have e2 A:HI volume _ (E A) := ⟨(e A).1.comp_sub_right (nu A),(integral_sub_right_eq_self _ (nu A)).trans (e A).2⟩
  --> e2 : ∀ (A : Fin 13), HI volume (fun t => cut 3.55 (gr fun x => f (x + nu A)) (t - nu A) + U0 (t - nu A) * f (t - nu A + nu A) ^ 2) (E A)
  have k := (HI.sum univ e2).le (hi ((gri (h.of_le (by simp)) cs).fun_add ((bm2 h.continuous cs).mi (isum fun A=>U0i.comp_sub_right (nu A))))) (.of_forall fun x=>by
    --> x : Space
    --> ⊢ ∑ i, (cut 3.55 (gr fun x => f (x + nu i)) (x - nu i) + U0 (x - nu i) * f (x - nu i + nu i) ^ 2) ≤ gr f x + (∑ i, U0 (x - nu i)) * f x ^ 2
    have g A:gr (fun x=>f (x+nu A)) (x-nu A)=gr f x := by simp [gr,fderiv_comp_add_right]
    simp only [sum_add_distrib,sub_add_cancel,sum_mul,add_le_add_iff_right,cut,g]
    --> ⊢ (∑ x_1, if ‖x - nu x_1‖ < 3.55 then gr f x else 0) ≤ gr f x
    by_cases! z:∃ A,‖x-nu A‖<3.55
    --> z : ∃ A, ‖x - nu A‖ < 3.55
    · obtain ⟨A,a⟩ := z
      --> A : Fin 13;  a : ‖x - nu A‖ < 3.55
      rw [Fintype.sum_eq_single A fun B b=>if_neg (by linarith [away b x]),if_pos a]
    --> z : ∀ (A : Fin 13), 3.55 ≤ ‖x - nu A‖
    · rw [sum_eq_zero fun A _=>if_neg (z A).not_gt];unfold gr;/-> ⊢ 0 ≤ ∑ k, (fderiv ℝ f x) (ee k) ^ 2 / 2 -/ positivity)
  --> k : ∑ i, E i ≤ ∫ (x : Space), gr f x + (∑ i, U0 (x - nu i)) * f x ^ 2
  have s := sum_nonneg (s:=univ) fun A _=>p A (ggb H)
  --> s : 0 ≤ ∑ i, (E i + kap⁻¹ * ∑ a, ∑ k, (∫ (x : Space), gg a (↑k) x * f (x + nu i)) ^ 2)
  have t A a k:∫ y,gg a k (y-nu A)*f y=∫ y,gg a k y*f (y+nu A) := by rw [←integral_add_right_eq_self _ (nu A)];/-> ⊢ ∫ (x : Space), gg a k (x + nu A - nu A) * f (x + nu A) ∂volume = ∫ (y : Space), gg a k y * f (y + nu A) -/ simp
  rw [sum_add_distrib,←mul_sum] at s
  --> s : 0 ≤ ∑ x, E x + kap⁻¹ * ∑ i, ∑ a, ∑ k, (∫ (x : Space), gg a (↑k) x * f (x + nu i)) ^ 2
  simp only [Fintype.sum_prod_type,t];/-> ⊢ 0 ≤ … + kap⁻¹ * ∑ x, ∑ x_1, ∑ x_2, (∫ (y : Space), gg x_1 (↑x_2) y * f (y + nu x)) ^ 2 -/ linarith only [s,k]
lemma csum:∑ k:Fin 9,dc k=18 := by rw [←Finset.sum_range];/-> ⊢ ∑ i ∈ range 9, dc i = 18 -/ exact H.1.2.2
lemma width (x:Space):∃ a>0,(∀ A,x≠nu A)→∑ A,U0 (x-nu A)+mu+3/(5*a)+Vn x ≤ ∑ A,∑ k:Fin 9,dc k*Wb a (db k) x (nu A) := by
  have K (k:Fin 9) := H.1.1 k k.2
  --> K : ∀ (k : Fin 9), 0 < dc ↑k ∧ 0 < db ↑k ∧ db ↑k ≤ dm
  have far a (ha:0<a) A (h:a+dm ≤ ‖x-nu A‖) (g:3.55 ≤ ‖x-nu A‖):∑ k:Fin 9,dc k*Wb a (db k) x (nu A)-18/‖x-nu A‖-U0 (x-nu A)=0 := by
    have e (k:Fin 9) := Wfar ha (K k).2.1 (x:=x) (y:=nu A) (by linarith [(K k).2.2])
    --> e : ∀ (k : Fin 9), Wb a (db ↑k) x (nu A) = 1 / ‖x - nu A‖
    simp [e,←sum_mul,csum H,U0,cut,g.not_gt,div_eq_mul_inv]
  suffices ∃ a>0,(∀ A,x≠nu A)→mu+3/(5*a) ≤ ∑ A,(∑ k:Fin 9,dc k*Wb a (db k) x (nu A)-18/‖x-nu A‖-U0 (x-nu A)) by
    --> this : ∃ a > 0, (∀ (A : Fin 13), x ≠ nu A) → mu + 3 / (5 * a) ≤ ∑ A, (∑ k, dc ↑k * Wb a (db ↑k) x (nu A) - 18 / ‖x - nu A‖ - U0 (x - nu A))
    obtain ⟨a,p,q⟩ := this
    --> a : ℝ;  p : a > 0
    --> q : (∀ (A : Fin 13), x ≠ nu A) → mu + 3 / (5 * a) ≤ ∑ A, (∑ k, dc ↑k * Wb a (db ↑k) x (nu A) - 18 / ‖x - nu A‖ - U0 (x - nu A))
    simp only [sum_sub_distrib] at q
    --> q : (∀ (A : Fin 13), x ≠ nu A) → mu + 3 / (5 * a) ≤ ∑ x_1, ∑ k, dc ↑k * Wb a (db ↑k) x (nu x_1) - ∑ x_1, 18 / ‖x - nu x_1‖ - ∑ x_1, U0 (x - nu x_1)
    exact ⟨a,p,fun h=>by unfold Vn;/-> h : ∀ (A : Fin 13), x ≠ nu A  ⊢ ∑ A, U0 (x - nu A) + mu + 3 / (5 * a) + ∑ A, 18 / ‖x - nu A‖ ≤ ∑ A, ∑ k, dc ↑k * Wb a (db ↑k) x (nu A) -/ linarith [q h]⟩
  by_cases! z:∀ A,3.55 ≤ ‖x-nu A‖
  --> z : ∀ (A : Fin 13), 3.55 ≤ ‖x - nu A‖
  · have p := sub_pos.2 H.1.2.1
    --> p : 0 < 3.55 - dm
    refine ⟨_,p,fun _=>?_⟩
    --> x✝ : ∀ (A : Fin 13), x ≠ nu A
    --> ⊢ mu + 3 / (5 * (3.55 - dm)) ≤ ∑ A, (∑ k, dc ↑k * Wb (3.55 - dm) (db ↑k) x (nu A) - 18 / ‖x - nu A‖ - U0 (x - nu A))
    rw [sum_eq_zero fun A _=>far _ p A (by linarith [z A]) (z A)];/-> ⊢ mu + 3 / (5 * (3.55 - dm)) ≤ 0 -/ simp [mu]
  --> z : ∃ A, ‖x - nu A‖ < 3.55
  obtain ⟨A,z⟩ := z
  --> A : Fin 13;  z : ‖x - nu A‖ < 3.55
  obtain ⟨p,q,s⟩ := H.2.2.1 _ (idl ‖x-nu A‖)
  --> p : 0 < da (idx ‖x - nu A‖);  q : da (idx ‖x - nu A‖) + dm + rr (idx ‖x - nu A‖ + 1) ≤ 7.1
  --> s : ∀ j < 8, dv (idx ‖x - nu A‖) + mu + 3 / (5 * da (idx ‖x - nu A‖)) + lip * (hh (idx ‖x - nu A‖) / 16) ≤ ∑ k ∈ range 9, dc k * ww (da (idx ‖x - nu A‖)) (db k) (rr (idx ‖x - nu A‖) + (2 * ↑j + 1) * hh (idx ‖x - nu A‖) / 16)
  obtain ⟨r0,r1⟩ := idc H (norm_nonneg _) z
  --> r0 : rr (idx ‖x - nu A‖) ≤ ‖x - nu A‖;  r1 : ‖x - nu A‖ < rr (idx ‖x - nu A‖ + 1)
  have h := H.2.1.2 _ (idl ‖x-nu A‖)
  --> h : 0 < hh (idx ‖x - nu A‖)
  have r := rp H (idl ‖x-nu A‖).le
  --> r : 0 ≤ rr (idx ‖x - nu A‖)
  refine ⟨_,p,fun ne=>?_⟩
  --> ne : ∀ (A : Fin 13), x ≠ nu A
  --> ⊢ mu + 3 / (5 * da (idx ‖x - nu A‖)) ≤ ∑ A_1, (∑ k, dc ↑k * Wb (da (idx ‖x - nu A‖)) (db ↑k) x (nu A_1) - 18 / ‖x - nu A_1‖ - U0 (x - nu A_1))
  rw [Fintype.sum_eq_single A fun B b=>far _ p B (by linarith [away b x]) (by linarith [away b x]),U0,cut,if_pos z]
  --> ⊢ mu + 3 / (5 * da (idx ‖x - nu A‖)) ≤ ∑ k, dc ↑k * Wb (da (idx ‖x - nu A‖)) (db ↑k) x (nu A) - 18 / ‖x - nu A‖ - (dv (idx ‖x - nu A‖) - 18 / ‖x - nu A‖)
  generalize idx ‖x-nu A‖=i at *
  --> i : ℕ;  p : 0 < da i;  q : da i + dm + rr (i + 1) ≤ 7.1
  --> s : ∀ j < 8, dv i + mu + 3 / (5 * da i) + lip * (hh i / 16) ≤ ∑ k ∈ range 9, dc k * ww (da i) (db k) (rr i + (2 * ↑j + 1) * hh i / 16)
  --> r0 : rr i ≤ ‖x - nu A‖;  r1 : ‖x - nu A‖ < rr (i + 1);  h : 0 < hh i;  r : 0 ≤ rr i
  --> ⊢ mu + 3 / (5 * da i) ≤ ∑ k, dc ↑k * Wb (da i) (db ↑k) x (nu A) - 18 / ‖x - nu A‖ - (dv i - 18 / ‖x - nu A‖)
  obtain ⟨t,ht⟩:∃ t,‖x-nu A‖=rr i+t*hh i/8 := ⟨8*(‖x-nu A‖-rr i)/hh i,by field_simp;/-> ⊢ ‖x - nu A‖ = rr i + (‖x - nu A‖ - rr i) -/ ring⟩
  have t0:0 ≤ t := by nlinarith only [ht,h,r0]
  have t1:t<8 := by nlinarith only [ht,h,r1,show hh i=rr (i+1)-rr i from rfl]
  have s := s ⌊t⌋₊ ((Nat.floor_lt t0).2 t1)
  --> s : … ≤ ∑ k ∈ range 9, dc k * ww (da i) (db k) (rr i + (2 * ↑⌊t⌋₊ + 1) * hh i / 16)
  set m := rr i+(2*(⌊t⌋₊:ℝ)+1)*hh i/16 with hm
  have d:|m-‖x-nu A‖| ≤ hh i/16 := by
    rw [abs_le,ht,hm];/-> ⊢ -(hh i / 16) ≤ rr i + (2 * ↑⌊t⌋₊ + 1) * hh i / 16 - (rr i + t * hh i / 8) ∧ rr i + (2 * ↑⌊t⌋₊ + 1) * hh i / 16 - (rr i + t * hh i / 8) ≤ hh i / 16 -/ constructor <;> nlinarith only [h,Nat.floor_le t0,Nat.lt_floor_add_one t]
  have:∑ k∈range 9,dc k*ww (da i) (db k) m ≤ ∑ k:Fin 9,dc k*Wb (da i) (db k) x (nu A)+lip*(hh i/16) := by
    rw [lip,Finset.sum_range,Finset.sum_range,sum_mul,←sum_add_distrib]
    --> ⊢ ∑ i_1, dc ↑i_1 * ww (da i) (db ↑i_1) m ≤ ∑ x_1, (dc ↑x_1 * Wb (da i) (db ↑x_1) x (nu A) + dc ↑x_1 / db ↑x_1 ^ 2 * (hh i / 16))
    refine sum_le_sum fun k _=>?_
    --> k : Fin 9;  x✝ : k ∈ univ
    --> ⊢ dc ↑k * ww (da i) (db ↑k) m ≤ dc ↑k * Wb (da i) (db ↑k) x (nu A) + dc ↑k / db ↑k ^ 2 * (hh i / 16)
    have w := Wlip p (K k).2.1 (show 0< m by positivity) (norm_pos_iff.2 (sub_ne_zero.2 (ne A)))
    --> w : ww (da i) (db ↑k) m ≤ Wb (da i) (db ↑k) x (nu A) + |m - ‖x - nu A‖| / db ↑k ^ 2
    grw [d] at w
    --> w : ww (da i) (db ↑k) m ≤ Wb (da i) (db ↑k) x (nu A) + hh i / 16 / db ↑k ^ 2
    exact (mul_le_mul_of_nonneg_left w (K k).1.le).trans_eq (by ring)
  linarith only [this,s]
lemma back:∑ p:Fin 13×Fin 9,∑ q:Fin 13×Fin 9,dc p.2*dc q.2*Wb (db p.2) (db q.2) (nu p.1) (nu q.1)=13*DD+324*NR := by
  have K (k:Fin 9) := (H.1.1 k k.2).2
  --> K : ∀ (k : Fin 9), 0 < db ↑k ∧ db ↑k ≤ dm
  have e A B:∑ j:Fin 9,∑ k:Fin 9,dc j*dc k*Wb (db j) (db k) (nu A) (nu B)=(if A=B then DD else 0)+324*(1/‖nu A-nu B‖) := by
    split_ifs with h
    --> h : A = B
    --> ⊢ ∑ j, ∑ k, dc ↑j * dc ↑k * Wb (db ↑j) (db ↑k) (nu A) (nu B) = DD + 324 * (1 / ‖nu A - nu B‖)
    · simp only [h,sub_self,norm_zero,div_zero,mul_zero,add_zero,DD,Finset.sum_range]
      --> ⊢ ∑ x, ∑ x_1, dc ↑x * dc ↑x_1 * Wb (db ↑x) (db ↑x_1) (nu B) (nu B) = ∑ i, ∑ i_1, dc ↑i * dc ↑i_1 * w0 (min (db ↑i) (db ↑i_1)) (max (db ↑i) (db ↑i_1))
      refine sum_congr rfl fun j _=>sum_congr rfl fun k _=>?_
      --> j : Fin 9;  x✝¹ : j ∈ univ;  k : Fin 9;  x✝ : k ∈ univ
      --> ⊢ dc ↑j * dc ↑k * Wb (db ↑j) (db ↑k) (nu B) (nu B) = dc ↑j * dc ↑k * w0 (min (db ↑j) (db ↑k)) (max (db ↑j) (db ↑k))
      rcases le_total (db j) (db k) with l|l
      --> l : db ↑j ≤ db ↑k
      · rw [Wsame (K j).1 l];/-> ⊢ dc ↑j * dc ↑k * w0 (db ↑j) (db ↑k) = dc ↑j * dc ↑k * w0 (min (db ↑j) (db ↑k)) (max (db ↑j) (db ↑k)) -/ simp [l]
      --> l : db ↑k ≤ db ↑j
      · rw [Wbs,Wsame (K k).1 l];/-> ⊢ dc ↑j * dc ↑k * w0 (db ↑k) (db ↑j) = dc ↑j * dc ↑k * w0 (min (db ↑j) (db ↑k)) (max (db ↑j) (db ↑k)) -/ simp [l]
    --> h : ¬A = B
    --> ⊢ ∑ j, ∑ k, dc ↑j * dc ↑k * Wb (db ↑j) (db ↑k) (nu A) (nu B) = 0 + 324 * (1 / ‖nu A - nu B‖)
    have w (j k:Fin 9) := Wfar (K j).1 (K k).1 (x:=nu A) (y:=nu B) (by linarith [(K j).2,(K k).2,nud h,H.1.2.1])
    --> w : ∀ (j k : Fin 9), Wb (db ↑j) (db ↑k) (nu A) (nu B) = 1 / ‖nu A - nu B‖
    simp only [w,←sum_mul,←mul_sum,csum H];/-> ⊢ 18 * 18 * (1 / ‖nu A - nu B‖) = 0 + 324 * (1 / ‖nu A - nu B‖) -/ ring
  simp only [Fintype.sum_prod_type]
  --> ⊢ ∑ x, ∑ x_1, ∑ x_2, ∑ x_3, dc ↑x_1 * dc ↑x_3 * Wb (db ↑x_1) (db ↑x_3) (nu x) (nu x_2) = 13 * DD + 324 * NR
  rw [sum_congr rfl fun A _=>sum_comm];simp only [e];/-> ⊢ ∑ x, ∑ x_1, ((if x = x_1 then DD else 0) + 324 * (1 / ‖nu x - nu x_1‖)) = 13 * DD + 324 * NR -/ simp [sum_add_distrib,NR,mul_sum]
lemma lower {ψ} (h:(molecule 234 117 nuclei).IsState ψ):LB ≤ (molecule 234 117 nuclei).energy ψ := by
  obtain ⟨h,cs,p,o⟩ := h
  --> h : ContDiff ℝ (↑⊤) ψ;  cs : HasCompactSupport ψ;  p : (molecule 234 117 nuclei).Allowed ψ
  --> o : ∫ (x : Fin 234 → Space), ψ x ^ 2 = 1
  obtain ⟨E,e,b⟩ := fermi (g:=fun (a:Fin 13×Fin 4×Fin 3) y=>gg a.2.1 a.2.2 (y-nu a.1)) (fun a=>by
    --> a : Fin 13 × Fin 4 × Fin 3  ⊢ BM fun y => gg a.2.1 (↑a.2.2) (y - nu a.1)
    obtain ⟨m,⟨C,c⟩,R,r⟩ := ggb H a.2.1 a.2.2
    --> m : Measurable (gg a.2.1 ↑a.2.2);  C : ℝ;  c : ∀ (x : Space), ‖gg a.2.1 (↑a.2.2) x‖ ≤ C;  R : ℝ
    --> r : ∀ (x : Space), gg a.2.1 (↑a.2.2) x ≠ 0 → ‖x‖ ≤ R
    exact ⟨m.comp (by fun_prop),⟨C,fun _=>c _⟩,R+‖nu a.1‖,fun x h=>by linarith [r _ h,norm_sub_norm_le x (nu a.1)]⟩) (isum fun A=>U0i.comp_sub_right (nu A)) (oneb H) h cs p o
  --> E : ℝ
  --> e : HI volume (fun x => kinetic (fun x => 1) ψ x + (∑ i, ∑ i_1, U0 (x i - nu i_1)) * ψ x ^ 2) E
  --> b : 0 ≤ E + kap⁻¹ * ∑ a, 2 * ∫ (y : Space), gg a.2.1 (↑a.2.2) (y - nu a.1) * gg a.2.1 (↑a.2.2) (y - nu a.1)
  have B := bm2 h.continuous cs
  --> B : BM fun x => ψ x ^ 2
  have ik:Integrable (kinetic (fun _=>1) ψ) := isum fun _=>isum fun _=>(kini (h.of_le (by simp)) cs _).div_const _
  --> ik : Integrable (kinetic (fun x => 1) ψ) volume
  have k:_ ≤ (molecule 234 117 nuclei).energy ψ := (e.add (HI.mul ⟨B.int,o⟩ (234*mu-13*DD/2))).le (hi (ik.fun_add B.pot)) (by
    --> ⊢ ∀ᵐ (x : Fin 234 → Space), kinetic (fun x => 1) ψ x + (∑ i, ∑ i_1, U0 (x i - nu i_1)) * ψ x ^ 2 + (234 * mu - 13 * DD / 2) * ψ x ^ 2 ≤ kinetic (molecule 234 117 nuclei).mass ψ x + (molecule 234 117 nuclei).potential x * ψ x ^ 2
    have d1:∀ᵐ x:CF 234,∀ i A,x i≠nu A := ae_all_iff.2 fun i=>ae_all_iff.2 fun A=>Measure.ae_eval_ne (fun _:Fin 234=>(volume:Measure Space)) i (nu A)
    have d2:∀ᵐ x:CF 234,∀ i j,j≠i→x i≠x j := by simp only [ae_all_iff];/-> ⊢ ∀ (i i_1 : Fin 234), i_1 ≠ i → ∀ᵐ (a : CF 234), a i ≠ a i_1 -/ exact fun i j=>distinct
    filter_upwards [d1,d2] with x d1 d2
    --> x : Fin 234 → Space;  d1 : ∀ (i : Fin 234) (A : Fin 13), x i ≠ nu A
    --> d2 : ∀ (i j : Fin 234), j ≠ i → x i ≠ x j
    dsimp only [molecule];rw [add_assoc,←add_mul,pote]
    --> ⊢ kinetic (fun x => 1) ψ x + (∑ i, ∑ i_1, U0 (x i - nu i_1) + (234 * mu - 13 * DD / 2)) * ψ x ^ 2 ≤ kinetic (fun x => 1) ψ x + (1 / 2 * ∑ i, ∑ j, 1 / ‖x i - x j‖ - ∑ i, Vn (x i) + 162 * NR) * ψ x ^ 2
    refine add_le_add le_rfl (mul_le_mul_of_nonneg_right ?_ (sq_nonneg _))
    --> ⊢ ∑ i, ∑ i_1, U0 (x i - nu i_1) + (234 * mu - 13 * DD / 2) ≤ … + 162 * NR
    choose a a0 w using fun i=>width H (x i)
    --> a : Fin 234 → ℝ;  a0 : ∀ (i : Fin 234), a i > 0
    --> w : ∀ (i : Fin 234), (∀ (A : Fin 13), x i ≠ nu A) → ∑ A, U0 (x i - nu A) + mu + 3 / (5 * a i) + Vn (x i) ≤ ∑ A, ∑ k, dc ↑k * Wb (a i) (db ↑k) (x i) (nu A)
    have w := sum_le_sum (s:=univ) fun i _=>w i (d1 i)
    --> w : ∑ i, (… + Vn (x i)) ≤ ∑ i, …
    have s i j:Wb (a i) (a j) (x i) (x j) ≤ 1/‖x i-x j‖+if j=i then 2*(3/(5*a i)) else 0 := by
      split_ifs with z
      --> z : j = i  ⊢ Wb (a i) (a j) (x i) (x j) ≤ 1 / ‖x i - x j‖ + 2 * (3 / (5 * a i))
      · have := a0 i
        --> this : a i > 0
        rw [z,Wsame this le_rfl,w0];apply le_of_eq;simp;field_simp;/-> ⊢ (10 - 2) * 5 = 2 ^ 2 * 10 -/ ring
      --> z : ¬j = i  ⊢ Wb (a i) (a j) (x i) (x j) ≤ 1 / ‖x i - x j‖ + 0
      · simpa using Wle (a0 i) (a0 j) (d2 i j z)
    have s := sum_le_sum (s:=univ) fun i _=>sum_le_sum (s:=univ) fun j _=>s i j
    --> s : ∑ i, ∑ i_1, Wb (a i) (a i_1) (x i) (x i_1) ≤ ∑ i, ∑ i_1, (1 / ‖x i - x i_1‖ + if i_1 = i then 2 * (3 / (5 * a i)) else 0)
    have q := Wpsd (I:=Fin 234⊕Fin 13×Fin 9) (Sum.elim (fun _=> -1) fun p=>dc p.2) (Sum.elim a fun p=>db p.2) (Sum.elim x fun p=>nu p.1)
    --> q : 0 ≤ ∑ i, ∑ j, Sum.elim (fun x => -1) (fun p => dc ↑p.2) i * Sum.elim (fun x => -1) (fun p => dc ↑p.2) j * Wb (Sum.elim a (fun p => db ↑p.2) i) (Sum.elim a (fun p => db ↑p.2) j) (Sum.elim x (fun p => nu p.1) i) (Sum.elim x (fun p => nu p.1) j)
    simp only [Fintype.sum_sum_type,Sum.elim_inl,Sum.elim_inr,sum_add_distrib,back H] at q
    --> q : 0 ≤ ∑ a₁, ∑ a₁_1, -1 * -1 * Wb (a a₁) (a a₁_1) (x a₁) (x a₁_1) + ∑ a₂, ∑ a₁, dc ↑a₂.2 * -1 * Wb (db ↑a₂.2) (a a₁) (nu a₂.1) (x a₁) + (∑ a₁, ∑ a₂, -1 * dc ↑a₂.2 * Wb (a a₁) (db ↑a₂.2) (x a₁) (nu a₂.1) + (13 * DD + 324 * NR))
    rw [sum_comm (s:=(univ:Finset (Fin 13×Fin 9))) (t:=(univ:Finset (Fin 234)))] at q
    --> q : 0 ≤ … + ∑ y, ∑ x_1, dc ↑x_1.2 * -1 * Wb (db ↑x_1.2) (a y) (nu x_1.1) (x y) + …
    simp only [Wbs (db _) (a _),neg_mul,mul_neg,neg_neg,one_mul,mul_one,sum_neg_distrib,Fintype.sum_prod_type] at q
    --> q : 0 ≤ ∑ x_1, ∑ x_2, Wb (a x_1) (a x_2) (x x_1) (x x_2) + -∑ x_1, ∑ x_2, ∑ x_3, dc ↑x_3 * Wb (a x_1) (db ↑x_3) (x x_1) (nu x_2) + (-∑ x_1, ∑ x_2, ∑ x_3, dc ↑x_3 * Wb (a x_1) (db ↑x_3) (x x_1) (nu x_2) + (13 * DD + 324 * NR))
    simp only [sum_add_distrib,sum_ite_eq',mem_univ,if_true,sum_const,card_univ,Fintype.card_fin,nsmul_eq_mul,←mul_sum,Nat.cast_ofNat] at w s
    --> w : ∑ x_1, ∑ A, U0 (x x_1 - nu A) + 234 * mu + ∑ x, 3 / (5 * a x) + ∑ x_1, Vn (x x_1) ≤ …
    --> s : ∑ i, ∑ i_1, Wb (a i) (a i_1) (x i) (x i_1) ≤ ∑ x_1, ∑ x_2, 1 / ‖x x_1 - x x_2‖ + 2 * ∑ i, 3 / (5 * a i)
    linarith only [w,s,q])
  --> k : E + (234 * mu - 13 * DD / 2) * 1 ≤ (molecule 234 117 nuclei).energy ψ
  have n (a:Fin 13×Fin 4×Fin 3):∫ y,gg a.2.1 a.2.2 (y-nu a.1)*gg a.2.1 a.2.2 (y-nu a.1) ≤ kap*GN (ll a.2.1) a.2.2 := (integral_sub_right_eq_self (fun y=>gg a.2.1 a.2.2 y*gg a.2.1 a.2.2 y) _).trans_le (ggn H _ _)
  have m := mul_le_mul_of_nonneg_left (sum_le_sum (s:=univ) fun a _=>n a) (inv_pos.2 kap0).le
  --> m : kap⁻¹ * ∑ i, ∫ (y : Space), gg i.2.1 (↑i.2.2) (y - nu i.1) * gg i.2.1 (↑i.2.2) (y - nu i.1) ≤ kap⁻¹ * ∑ i, kap * GN (ll i.2.1) ↑i.2.2
  rw [←mul_sum,inv_mul_cancel_left₀ kap0.ne'] at m
  --> m : … ≤ ∑ i, GN (ll i.2.1) ↑i.2.2
  conv_rhs at m => simp [Fintype.sum_prod_type,Fin.sum_univ_four,Fin.sum_univ_three,ll]
  --> m : … ≤ 13 * GN 0 0 + 13 * GN 0 1 + 13 * GN 0 2 + (13 * GN 1 0 + 13 * GN 1 1 + 13 * GN 1 2) + (13 * GN 1 0 + 13 * GN 1 1 + 13 * GN 1 2) + (13 * GN 1 0 + 13 * GN 1 1 + 13 * GN 1 2)
  rw [←mul_sum] at b
  --> b : 0 ≤ E + kap⁻¹ * (2 * ∑ i, ∫ (y : Space), gg i.2.1 (↑i.2.2) (y - nu i.1) * gg i.2.1 (↑i.2.2) (y - nu i.1))
  simp only [LB,sum_range_succ,sum_range_zero]
  --> ⊢ 234 * mu - 13 * DD / 2 - 26 * (0 + (GN 0 0 + 3 * GN 1 0) + (GN 0 1 + 3 * GN 1 1) + (GN 0 2 + 3 * GN 1 2)) ≤ (molecule 234 117 nuclei).energy ψ
  linarith only [b,m,k]
end
section
open Filter Topology
variable {n:ℕ}
instance : (volume:Measure (CF n)).IsAddHaarMeasure := Measure.pi.isAddHaarMeasure (fun _:Fin n=>(volume:Measure Space))
def cv (k f:CF n→ℝ) := convolution k f (ContinuousLinearMap.lsmul ℝ ℝ) volume
def En (ψ:CF n→ℝ):ℝ := ∫ x,kinetic (fun _=>1) ψ x+(coulomb nuclei x+nuclearRepulsion nuclei)*ψ x^2
lemma Ene {ψ:CF n→ℝ} (h:ContDiff ℝ 1 ψ) (c:HasCompactSupport ψ):En ψ=(∑ i,∑ k,1/2*∫ x,fderiv ℝ ψ x (Pi.single i (ee k))^2)+∫ x,(coulomb nuclei x+nuclearRepulsion nuclei)*ψ x^2 :=
  (((HI.sum univ fun i=>HI.sum univ fun k=>(hi (kini h c (Pi.single i (ee k)))).mul (1/2)).add (hi (bm2 h.continuous c).pot)).cg (fun x=>by unfold kinetic;congr! 3;ring) rfl).2
lemma kern {e:ℝ} (h:0<e):∃ k:CF n→ℝ,ContDiff ℝ (⊤:ℕ∞) k ∧ (∀ x,0 ≤ k x) ∧ (∫ x,k x=1) ∧ (∀ x,k x≠0→‖x‖ ≤ e) ∧ ∀ (s:Equiv.Perm (Fin n)) x,k (x∘s)=k x := by
  let b:ContDiffBump (0:Space) := ⟨e/2,e,by positivity,by linarith⟩
  refine ⟨fun x=>∏ i,b.normed volume (x i),contDiff_prod fun i _=>b.contDiff_normed.comp (by fun_prop),fun x=>prod_nonneg fun _ _=>b.nonneg_normed _,?_,fun x z=>?_,fun s x=>Equiv.prod_comp s fun i=>b.normed volume (x i)⟩
  --> ⊢ ∫ (x : CF n), (fun x => ∏ i, b.normed volume (x i)) x = 1
  · rw [(hprod fun _=>b.integrable_normed).2];/-> ⊢ ∏ k, ∫ (y : Space), b.normed volume y = 1 -/ simp [b.integral_normed]
  --> x : CF n;  z : (fun x => ∏ i, b.normed volume (x i)) x ≠ 0  ⊢ ‖x‖ ≤ e
  refine (pi_norm_le_iff_of_nonneg h.le).2 fun i=>?_
  --> i : Fin n  ⊢ ‖x i‖ ≤ e
  have:x i∈Function.support (b.normed volume) := prod_ne_zero_iff.1 z i (mem_univ _)
  rw [b.support_normed_eq,mem_ball_zero_iff] at this;/-> this : ‖x i‖ < b.rOut -/ exact this.le
lemma smoothen {up} {q:ℝ} (H:∀ ψ:CF n→ℝ,ContDiff ℝ (⊤:ℕ∞) ψ→HasCompactSupport ψ→Pauli up ψ→0<∫ x,ψ x^2→q ≤ En ψ/∫ x,ψ x^2) {ψ:CF n→ℝ} (h:ContDiff ℝ 1 ψ) (c:HasCompactSupport ψ) (p:Pauli up ψ) (o:0<∫ x,ψ x^2):q ≤ En ψ/∫ x,ψ x^2 := by
  choose k ks k0 k1 kr kp using fun m:ℕ=>kern (n:=n) (e:=1/(m+1)) (by positivity)
  --> k : ℕ → CF n → ℝ;  ks : ∀ (m : ℕ), ContDiff ℝ (↑⊤) (k m);  k0 : ∀ (m : ℕ) (x : CF n), 0 ≤ k m x
  --> k1 : ∀ (m : ℕ), ∫ (x : CF n), k m x = 1;  kr : ∀ (m : ℕ) (x : CF n), k m x ≠ 0 → ‖x‖ ≤ 1 / (↑m + 1)
  --> kp : ∀ (m : ℕ) (s : Equiv.Perm (Fin n)) (x : Fin n → Space), k m (x ∘ ⇑s) = k m x
  have kc m:HasCompactSupport (k m) := .of_support_subset_isCompact (isCompact_closedBall 0 _) fun x h=>mem_closedBall_zero_iff.2 (kr m x h)
  have ki m := (bm (ks m).continuous (kc m)).int
  --> ki : ∀ (m : ℕ), Integrable (k m) volume
  have sm m f (h:Continuous f):ContDiff ℝ (⊤:ℕ∞) (cv (k m) f) := (kc m).contDiff_convolution_left _ (ks m) h.locallyIntegrable
  have cs m:HasCompactSupport (cv (k m) ψ) := (kc m).convolution _ c
  have L (V:CF n→ℝ) (v:∀ F,BM F→Integrable fun x=>V x*F x) f (h:Continuous f) (c:HasCompactSupport f):Tendsto (fun m=>∫ x,V x*cv (k m) f x^2) atTop (𝓝 (∫ x,V x*f x^2)) := by
    obtain ⟨_,⟨C,b⟩,R,r⟩ := bm h c
    --> left✝ : Measurable f;  C : ℝ;  b : ∀ (x : CF n), ‖f x‖ ≤ C;  R : ℝ
    --> r : ∀ (x : CF n), f x ≠ 0 → ‖x‖ ≤ R
    let F := (Metric.closedBall (0:CF n) (R+1)).indicator fun _=>C^2
    have B:BM F := ⟨measurable_const.indicator measurableSet_closedBall,⟨‖C^2‖,fun x=>norm_indicator_le_norm_self _ x⟩,R+1,fun x h=>mem_closedBall_zero_iff.1 (Set.mem_of_indicator_ne_zero h)⟩
    refine tendsto_integral_of_dominated_convergence _ (fun m=>(v _ (bm2 (sm m f h).continuous ((kc m).convolution _ c))).1) (v F B).norm (fun m=>.of_forall fun x=>?_) (.of_forall fun x=>(Tendsto.pow ?_ 2).const_mul _)
    --> m : ℕ;  x : CF n  ⊢ ‖V x * cv (k m) f x ^ 2‖ ≤ ‖V x * F x‖
    · by_cases z:‖x‖ ≤ R+1
      --> z : ‖x‖ ≤ R + 1
      · have:‖cv (k m) f x‖ ≤ C := (norm_integral_le_of_norm_le ((ki m).mul_const C) (.of_forall fun y=>norm_mul_le_of_le (Real.norm_of_nonneg (k0 m y)).le (b (x-y)))).trans (by rw [integral_mul_const,k1,one_mul])
        rw [show F x=C^2 by simp [F,z]];simp only [norm_mul,norm_pow];gcongr;/-> ⊢ ‖cv (k m) f x‖ ≤ ‖C‖ -/ exact this.trans (le_abs_self C)
      --> z : ¬‖x‖ ≤ R + 1
      have e y:k m y*f (x-y)=0 := by
        by_contra e
        --> e : ¬k m y * f (x - y) = 0  ⊢ False
        have:1/((m:ℝ)+1) ≤ 1 := div_le_self zero_le_one (by simp)
        linarith [kr m y (left_ne_zero_of_mul e),r _ (right_ne_zero_of_mul e),norm_sub_norm_le x y]
      rw [show cv (k m) f x=0 by simp [cv,MeasureTheory.convolution,e]];simp;/-> ⊢ 0 ≤ |V x| * |F x| -/ positivity
    --> x : CF n  ⊢ Tendsto (fun n_1 => cv (k n_1) f x) atTop (𝓝 (f x))
    exact convolution_tendsto_right (.of_forall k0) (.of_forall k1) (((tendsto_closedBall_smallSets (0:CF n)).comp tendsto_one_div_add_atTop_nhds_zero_nat).smallSets_mono (.of_forall fun m x h=>mem_closedBall_zero_iff.2 (kr m x h))) (.of_forall fun _=>h.aestronglyMeasurable) ((h.tendsto x).comp tendsto_snd) tendsto_const_nhds
  have L1 := L (fun _=>1) fun F h=>h.int.const_mul 1
  --> L1 : ∀ (f : CF n → ℝ), Continuous f → HasCompactSupport f → Tendsto (fun m => ∫ (x : CF n), 1 * cv (k m) f x ^ 2) atTop (𝓝 (∫ (x : CF n), 1 * f x ^ 2))
  simp only [one_mul] at L1
  --> L1 : ∀ (f : CF n → ℝ), Continuous f → HasCompactSupport f → Tendsto (fun m => ∫ (x : CF n), cv (k m) f x ^ 2) atTop (𝓝 (∫ (x : CF n), f x ^ 2))
  have d m x v:fderiv ℝ (cv (k m) ψ) x v=cv (k m) (fun x=>fderiv ℝ ψ x v) x := by
    rw [cv,(c.hasFDerivAt_convolution_right _ (ki m).locallyIntegrable h x).fderiv]
    --> ⊢ (MeasureTheory.convolution (k m) (fderiv ℝ ψ) (ContinuousLinearMap.precompR (CF n) (ContinuousLinearMap.lsmul ℝ ℝ)) volume x) v = …
    exact convolution_precompR_apply _ (ki m).locallyIntegrable (c.fderiv ℝ) (h.continuous_fderiv (by simp)) _ _
  have T:Tendsto (fun m=>En (cv (k m) ψ)) atTop (𝓝 (En ψ)) := by
    simp only [Ene h c,fun m=>Ene ((sm m ψ h.continuous).of_le (by simp)) (cs m),d]
    --> ⊢ Tendsto (fun m => (∑ x, ∑ x_1, 1 / 2 * ∫ (x_2 : CF n), cv (k m) (fun x_3 => (fderiv ℝ ψ x_3) (Pi.single x (ee x_1))) x_2 ^ 2) + ∫ (x : Fin n → Space), (coulomb nuclei x + nuclearRepulsion nuclei) * cv (k m) ψ x ^ 2) atTop (𝓝 ((∑ i, ∑ k, 1 / 2 * ∫ (x : CF n), (fderiv ℝ ψ x) (Pi.single i (ee k)) ^ 2) + ∫ (x : Fin n → Space), (coulomb nuclei x + nuclearRepulsion nuclei) * ψ x ^ 2))
    exact (tendsto_finset_sum _ fun i _=>tendsto_finset_sum _ fun j _=>(L1 _ ((h.continuous_fderiv (by simp)).clm_apply continuous_const) (c.fderiv_apply ℝ _)).const_mul _).add (L _ (fun _=>BM.pot) ψ h.continuous c)
  have N := L1 ψ h.continuous c
  --> N : Tendsto (fun m => ∫ (x : CF n), cv (k m) ψ x ^ 2) atTop (𝓝 (∫ (x : CF n), ψ x ^ 2))
  refine ge_of_tendsto (T.div N o.ne') ((N.eventually (lt_mem_nhds o)).mono fun m=>H _ (sm m ψ h.continuous) (cs m) fun i j a b x=>?_)
  --> m : ℕ;  i j : Fin n;  a : i ≠ j;  b : ↑i < up ↔ ↑j < up;  x : Fin n → Space
  --> ⊢ cv (k m) ψ (x ∘ ⇑(Equiv.swap i j)) = -cv (k m) ψ x
  change ∫ y,k m y*ψ (_-y)= -∫ y,k m y*ψ (x-y)
  --> ⊢ ∫ (y : CF n), k m y * ψ (x ∘ ⇑(Equiv.swap i j) - y) = -∫ (y : CF n), k m y * ψ (x - y)
  rw [←integral_neg,←(volume_measurePreserving_piCongrLeft (fun _=>Space) (Equiv.swap i j)).symm.integral_comp']
  --> ⊢ ∫ (x_1 : Fin n → Space), k m ((MeasurableEquiv.piCongrLeft (fun x => Space) (Equiv.swap i j)).symm x_1) * ψ (x ∘ ⇑(Equiv.swap i j) - (MeasurableEquiv.piCongrLeft (fun x => Space) (Equiv.swap i j)).symm x_1) = ∫ (a : CF n), -(k m a * ψ (x - a))
  congr 1;ext y
  --> y : Fin n → Space  ⊢ k m (… y) * ψ (x ∘ ⇑(Equiv.swap i j) - … y) = -(k m y * ψ (x - y))
  change k m (y∘Equiv.swap i j)*ψ ((x-y)∘Equiv.swap i j)=_
  --> ⊢ k m (y ∘ ⇑(Equiv.swap i j)) * ψ ((x - y) ∘ ⇑(Equiv.swap i j)) = -(k m y * ψ (x - y))
  rw [kp,p i j a b,mul_neg]
def GG (s:Fin n→Fin 2):Subgroup (Equiv.Perm (Fin n)) where
  carrier := {σ|∀ k,s (σ k)=s k}
  one_mem' _ := rfl
  mul_mem' a b k := (a _).trans (b k)
  inv_mem' {σ} a k := by simpa using (a (σ⁻¹ k)).symm
instance (s:Fin n→Fin 2):Fintype (GG s) := Fintype.ofFinite _
def ep (σ:Equiv.Perm (Fin n)):ℝ := ((Equiv.Perm.sign σ:ℤ):ℝ)
lemma ep2 (σ:Equiv.Perm (Fin n)):ep σ*ep σ=1 := by unfold ep;norm_cast;simp
lemma eps (σ:Equiv.Perm (Fin n)) {i j} (h:i≠j):ep (σ*Equiv.swap i j)= -ep σ := by simp [ep,h]
lemma BM.bi {f} (h:BM f):BI f := ⟨h.int,h.2.1⟩
lemma slater [NeZero n] (s:Fin n→Fin 2) (f:Fin n→Space→ℝ) (h:∀ a,ContDiff ℝ 1 (f a)) (c:∀ a,HasCompactSupport (f a)) (o:∀ a b,s a=s b→∫ y,f a y*f b y=if a=b then 1 else 0):
 ∃ ψ:CF n→ℝ,ContDiff ℝ 1 ψ ∧ HasCompactSupport ψ ∧ (∀ i j,i≠j→s i=s j→∀ x,ψ (x∘Equiv.swap i j)= -ψ x) ∧ 0<∫ x,ψ x^2 ∧
 En ψ/(∫ x,ψ x^2)=(∑ a,∫ y,gr (f a) y)+(1/2*(∑ a,∑ b,(Co (fun y=>f a y*f a y) (fun y=>f b y*f b y)-if s a=s b then Co (fun y=>f a y*f b y) (fun y=>f b y*f a y) else 0))-(∑ a,∫ y,Vn y*(f a y*f a y))+162*NR) := by
  let ψ (x:CF n) := ∑ σ:GG s,ep σ.1*∏ k,f (σ.1 k) (x k)
  have sm:ContDiff ℝ 1 ψ := ContDiff.sum fun σ _=>contDiff_const.mul (contDiff_prod fun k _=>(h _).comp (by fun_prop))
  have cs:HasCompactSupport ψ := .intro (isCompact_univ_pi fun _=>isCompact_iUnion c) fun x z=>by
    --> x : CF n;  z : x ∉ Set.univ.pi fun x => ⋃ i, tsupport (f i)  ⊢ ψ x = 0
    simp only [Set.mem_univ_pi,Set.mem_iUnion,not_forall,not_exists] at z
    --> z : ∃ x_1, ∀ (x_2 : Fin n), x x_1 ∉ tsupport (f x_2)
    obtain ⟨k,z⟩ := z
    --> k : Fin n;  z : ∀ (x_1 : Fin n), x k ∉ tsupport (f x_1)
    exact sum_eq_zero fun σ _=>mul_eq_zero_of_right _ (prod_eq_zero (mem_univ k) (image_eq_zero_of_notMem_tsupport (z _)))
  have sw i j (e:s i=s j):Equiv.swap i j∈GG s := fun k=>by rw [Equiv.swap_apply_def];/-> i j : Fin n;  e : s i = s j;  k : Fin n  ⊢ s (if k = i then j else if k = j then i else k) = s k -/ split_ifs <;> simp [*]
  have B a b:BI fun y=>f a y*f b y := (bm ((h a).continuous.mul (h b).continuous) (c a).mul_right).bi
  have O (σ τ:GG s) k := o _ _ ((σ.2 k).trans (τ.2 k).symm)
  --> O : ∀ (σ τ : ↥(GG s)) (k : Fin n), ∫ (y : Space), f (↑σ k) y * f (↑τ k) y = if ↑σ k = ↑τ k then 1 else 0
  have two (σ τ:GG s) i j (e:∀ k,k≠i→k≠j→σ.1 k=τ.1 k):τ=σ ∨ τ.1=σ.1*Equiv.swap i j := by
    obtain ⟨a,ha⟩ := σ.1.surjective (τ.1 i)
    --> a : Fin n;  ha : ↑σ a = ↑τ i
    obtain ⟨b,hb⟩ := σ.1.surjective (τ.1 j)
    --> b : Fin n;  hb : ↑σ b = ↑τ j
    have t := τ.1.injective
    --> t : Function.Injective ⇑↑τ
    have A:a=i∨a=j := by by_contra! z;/-> z : a ≠ i ∧ a ≠ j  ⊢ False -/ exact z.1 (t ((e a z.1 z.2).symm.trans ha))
    have A':b=i∨b=j := by by_contra! z;/-> z : b ≠ i ∧ b ≠ j  ⊢ False -/ exact z.2 (t ((e b z.1 z.2).symm.trans hb))
    have t := @t i j
    --> t : ↑τ i = ↑τ j → i = j
    clear * - A A' t e ha hb
    rcases A with A|A
    --> A : a = i
    · left;apply Subtype.ext;apply Equiv.ext;intro k;have := e k;/-> k : Fin n;  this : k ≠ i → k ≠ j → ↑σ k = ↑τ k  ⊢ ↑τ k = ↑σ k -/ grind
    --> A : a = j
    · right;apply Equiv.ext;intro k;have := e k;simp only [Equiv.Perm.mul_apply,Equiv.swap_apply_def];/-> k : Fin n;  this : k ≠ i → k ≠ j → ↑σ k = ↑τ k  ⊢ ↑τ k = ↑σ (if k = i then j else if k = j then i else k) -/ grind
  have one i (u:Fin n→Space→ℝ) (V:Space→ℝ) (I:∀ a b,Integrable fun y=>V y*(u a y*u b y)):HI volume (fun x:CF n=>V (x i)*(∑ σ:GG s,ep σ.1*∏ k,(if k=i then u else f) (σ.1 k) (x k))^2) (∑ σ:GG s,∫ y,V y*(u (σ.1 i) y*u (σ.1 i) y)) := by
    refine (HI.sum univ fun σ:GG s=>HI.sum univ fun τ:GG s=>(hprod (f:=fun k y=>(if k=i then V y else 1)*((if k=i then u else f) (σ.1 k) y*(if k=i then u else f) (τ.1 k) y)) fun k=>by split_ifs;exacts [I _ _,(B _ _).1.const_mul 1]).mul (ep σ.1*ep τ.1)).cg (fun x=>?_) (sum_congr rfl fun σ _=>?_)
    --> x : CF n
    --> ⊢ ∑ i_1, ∑ i_2, ep ↑i_1 * ep ↑i_2 * ∏ k, (if k = i then V (x k) else 1) * ((if k = i then u else f) (↑i_1 k) (x k) * (if k = i then u else f) (↑i_2 k) (x k)) = …
    · rw [sq,sum_mul_sum];simp only [mul_sum,prod_mul_distrib,prod_ite_eq',mem_univ,if_true];congr! 2;/-> x✝¹ : ↥(GG s);  a✝¹ : x✝¹ ∈ univ;  x✝ : ↥(GG s);  a✝ : x✝ ∈ univ  ⊢ ep ↑x✝¹ * ep ↑x✝ * (V (x i) * ((∏ x_1, (if x_1 = i then u else f) (↑x✝¹ x_1) (x x_1)) * ∏ x_1, (if x_1 = i then u else f) (↑x✝ x_1) (x x_1))) = V (x i) * ((ep ↑x✝¹ * ∏ k, (if k = i then u else f) (↑x✝¹ k) (x k)) * (ep ↑x✝ * ∏ k, (if k = i then u else f) (↑x✝ k) (x k))) -/ ring
    --> σ : ↥(GG s);  x✝ : σ ∈ univ
    --> ⊢ ∑ i_1, ep ↑σ * ep ↑i_1 * ∏ k, ∫ (y : Space), (if k = i then V y else 1) * ((if k = i then u else f) (↑σ k) y * (if k = i then u else f) (↑i_1 k) y) = …
    rw [Fintype.sum_eq_single σ,ep2,one_mul,Fintype.prod_eq_single i]
    --> ⊢ ∫ (y : Space), (if i = i then V y else 1) * ((if i = i then u else f) (↑σ i) y * (if i = i then u else f) (↑σ i) y) = …
    · simp
    --> ⊢ ∀ (x : Fin n), x ≠ i → ∫ (y : Space), (if x = i then V y else 1) * ((if x = i then u else f) (↑σ x) y * (if x = i then u else f) (↑σ x) y) = 1
    · intro k z;/-> k : Fin n;  z : k ≠ i  ⊢ ∫ (y : Space), (if k = i then V y else 1) * ((if k = i then u else f) (↑σ k) y * (if k = i then u else f) (↑σ k) y) = 1 -/ simp [z,O]
    --> ⊢ ∀ (x : ↥(GG s)), x ≠ σ → ep ↑σ * ep ↑x * ∏ k, ∫ (y : Space), (if k = i then V y else 1) * ((if k = i then u else f) (↑σ k) y * (if k = i then u else f) (↑x k) y) = 0
    intro τ z
    --> τ : ↥(GG s);  z : τ ≠ σ
    --> ⊢ ep ↑σ * ep ↑τ * ∏ k, ∫ (y : Space), (if k = i then V y else 1) * ((if k = i then u else f) (↑σ k) y * (if k = i then u else f) (↑τ k) y) = 0
    obtain ⟨k,a,_,b⟩:∃ k,k≠i∧k≠i∧σ.1 k≠τ.1 k := by
      contrapose! z;/-> z : ∀ (k : Fin n), k ≠ i → k ≠ i → ↑σ k = ↑τ k  ⊢ τ = σ -/ exact (two σ τ i i z).elim id fun e=>Subtype.ext (by rw [e,Equiv.swap_self];/-> e : ↑τ = ↑σ * Equiv.swap i i  ⊢ ↑σ * Equiv.refl (Fin n) = ↑σ -/ rfl)
    exact mul_eq_zero_of_right _ (prod_eq_zero (mem_univ k) (by simp [a,O,b]))
  let M:ℝ := Fintype.card (GG s)
  have M0:0<M := Nat.cast_pos.2 Fintype.card_pos
  have S (g:Fin n→ℝ):∑ i,∑ σ:GG s,g (σ.1 i)=M*∑ a,g a := by rw [sum_comm];/-> ⊢ ∑ y, ∑ x, g (↑y x) = M * ∑ a, g a -/ simp [Equiv.sum_comp,M]
  have N:HI volume (fun x=>ψ x^2) M := by simpa [O,ψ,M] using one 0 f (fun _=>1) fun a b=>(B a b).1.const_mul 1
  have V := HI.sum univ fun i=>one i f Vn fun a b=>(B a b).vn.1
  --> V : HI volume (fun x => ∑ i, Vn (x i) * (∑ σ, ep ↑σ * ∏ k, (if k = i then f else f) (↑σ k) (x k)) ^ 2) (∑ i, ∑ σ, ∫ (y : Space), Vn y * (f (↑σ i) y * f (↑σ i) y))
  rw [S fun a=>∫ y,Vn y*(f a y*f a y)] at V
  --> V : HI volume … (M * ∑ a, ∫ (y : Space), Vn y * (f a y * f a y))
  let W a b := Co (fun y=>f a y*f a y) (fun y=>f b y*f b y)-if s a=s b then Co (fun y=>f a y*f b y) (fun y=>f b y*f a y) else 0
  have E i j:HI volume (fun x=>1/‖x i-x j‖*ψ x^2) (∑ σ:GG s,W (σ.1 i) (σ.1 j)) := by
    by_cases e:j=i
    --> e : j = i
    · simp [e,W,HI]
    --> e : ¬j = i
    refine (HI.sum univ fun σ:GG s=>HI.sum univ fun τ:GG s=>(twob (fun k=>B (σ.1 k) (τ.1 k)) e).mul (ep σ.1*ep τ.1)).cg (fun x=>?_) (sum_congr rfl fun σ _=>?_)
    --> x : CF n
    --> ⊢ ∑ i_1, ∑ i_2, ep ↑i_1 * ep ↑i_2 * ((∏ k, f (↑i_1 k) (x k) * f (↑i_2 k) (x k)) / ‖x i - x j‖) = 1 / ‖x i - x j‖ * ψ x ^ 2
    · simp only [ψ];rw [sq,sum_mul_sum];simp only [mul_sum,prod_mul_distrib];congr! 2;/-> x✝¹ : ↥(GG s);  a✝¹ : x✝¹ ∈ univ;  x✝ : ↥(GG s);  a✝ : x✝ ∈ univ  ⊢ ep ↑x✝¹ * ep ↑x✝ * (((∏ x_1, f (↑x✝¹ x_1) (x x_1)) * ∏ x_1, f (↑x✝ x_1) (x x_1)) / ‖x i - x j‖) = 1 / ‖x i - x j‖ * ((ep ↑x✝¹ * ∏ k, f (↑x✝¹ k) (x k)) * (ep ↑x✝ * ∏ k, f (↑x✝ k) (x k))) -/ ring
    --> σ : ↥(GG s);  x✝ : σ ∈ univ
    --> ⊢ ∑ i_1, ep ↑σ * ep ↑i_1 * ((Co (fun y => f (↑σ i) y * f (↑i_1 i) y) fun y => f (↑σ j) y * f (↑i_1 j) y) * ∏ k, if k = i ∨ k = j then 1 else ∫ (y : Space), f (↑σ k) y * f (↑i_1 k) y) = W (↑σ i) (↑σ j)
    have Z (τ:GG s) (a:τ≠σ) (b:τ.1≠σ.1*Equiv.swap i j):(∏ k,if k=i∨k=j then 1 else ∫ y,f (σ.1 k) y*f (τ.1 k) y)=0 := by
      obtain ⟨k,a,b,d⟩:∃ k,k≠i∧k≠j∧σ.1 k≠τ.1 k := by by_contra! z;/-> z : ∀ (k : Fin n), k ≠ i → k ≠ j → ↑σ k = ↑τ k  ⊢ False -/ exact (two σ τ i j z).elim a b
      exact prod_eq_zero (mem_univ k) (by simp [a,b,d,O])
    simp only [W,σ.2 i,σ.2 j]
    --> ⊢ … = (Co (fun y => f (↑σ i) y * f (↑σ i) y) fun y => f (↑σ j) y * f (↑σ j) y) - if s i = s j then Co (fun y => f (↑σ i) y * f (↑σ j) y) fun y => f (↑σ j) y * f (↑σ i) y else 0
    by_cases z:s i=s j
    --> z : s i = s j
    · rw [Fintype.sum_eq_add σ (σ*⟨_,sw i j z⟩) (fun k=>e (by simpa using congrArg (fun t:GG s=>t.1 j) k)) (fun τ k=>by rw [Z τ k.1 fun e=>k.2 (Subtype.ext e)];simp),prod_eq_one,prod_eq_one]
      --> ⊢ ep ↑σ * ep ↑σ * (… * 1) + ep ↑σ * ep ↑(σ * ⟨Equiv.swap i j, ⋯⟩) * ((Co (fun y => f (↑σ i) y * f (↑(σ * ⟨Equiv.swap i j, ⋯⟩) i) y) fun y => f (↑σ j) y * f (↑(σ * ⟨Equiv.swap i j, ⋯⟩) j) y) * 1) = (Co (fun y => f (↑σ i) y * f (↑σ i) y) fun y => f (↑σ j) y * f (↑σ j) y) - …
      · simp [z,eps _ (Ne.symm e),ep2,sub_eq_add_neg]
      --> ⊢ ∀ x ∈ univ, (if x = i ∨ x = j then 1 else ∫ (y : Space), f (↑σ x) y * f (↑(σ * ⟨Equiv.swap i j, ⋯⟩) x) y) = 1
      · intro k _;split_ifs with y;/-> k : Fin n;  a✝ : k ∈ univ;  y : k = i ∨ k = j  ⊢ 1 = 1 -/ rfl
        --> k : Fin n;  a✝ : k ∈ univ;  y : ¬(k = i ∨ k = j)
        --> ⊢ ∫ (y : Space), f (↑σ k) y * f (↑(σ * ⟨Equiv.swap i j, ⋯⟩) k) y = 1
        rw [not_or] at y;/-> y : ¬k = i ∧ ¬k = j -/ simp [Equiv.swap_apply_of_ne_of_ne y.1 y.2,O]
      --> ⊢ ∀ x ∈ univ, (if x = i ∨ x = j then 1 else ∫ (y : Space), f (↑σ x) y * f (↑σ x) y) = 1
      · simp [O]
    --> z : ¬s i = s j
    · rw [Fintype.sum_eq_single σ fun τ k=>by rw [Z τ k fun e=>z (by simpa [e,σ.2 i] using τ.2 j)];/-> τ : ↥(GG s);  k : τ ≠ σ  ⊢ ep ↑σ * ep ↑τ * ((Co (fun y => f (↑σ i) y * f (↑τ i) y) fun y => f (↑σ j) y * f (↑τ j) y) * 0) = 0 -/ simp]
      --> ⊢ ep ↑σ * ep ↑σ * (… * ∏ k, if k = i ∨ k = j then 1 else ∫ (y : Space), f (↑σ k) y * f (↑σ k) y) = (Co (fun y => f (↑σ i) y * f (↑σ i) y) fun y => f (↑σ j) y * f (↑σ j) y) - …
      simp [O,z,ep2]
  have E := HI.sum univ fun i=>HI.sum univ (E i)
  --> E : HI volume (fun x => ∑ i, ∑ i_1, 1 / ‖x i - x i_1‖ * ψ x ^ 2) (∑ i, ∑ i_1, ∑ σ, W (↑σ i) (↑σ i_1))
  have r (σ:GG s) a:∑ j,W a (σ.1 j)=∑ j,W a j := Equiv.sum_comp _ _
  rw [sum_congr rfl fun i _=>sum_comm] at E
  --> E : HI volume (fun x => ∑ i, ∑ i_1, 1 / ‖x i - x i_1‖ * ψ x ^ 2) (∑ i, ∑ y, ∑ x, W (↑y i) (↑y x))
  simp only [r] at E;rw [S fun a=>∑ j,W a j] at E
  --> E : HI volume (fun x => ∑ i, ∑ i_1, 1 / ‖x i - x i_1‖ * ψ x ^ 2) (M * ∑ a, ∑ j, W a j)
  have P:HI volume (fun x=>(coulomb nuclei x+nuclearRepulsion nuclei)*ψ x^2) _ := (((E.mul (1/2)).sub V).add (N.mul (162*NR))).cg (fun x=>by simp only [pote,ite_self,←sum_mul,ψ];ring) rfl
  --> P : HI volume (fun x => (coulomb nuclei x + nuclearRepulsion nuclei) * ψ x ^ 2) ((1 / 2 * (M * ∑ a, ∑ j, W a j) - M * ∑ a, ∫ (y : Space), Vn y * (f a y * f a y)) + 162 * NR * M)
  have K i m:∫ x,fderiv ℝ ψ x (Pi.single i (ee m))^2=∑ σ:GG s,∫ y,fderiv ℝ (f (σ.1 i)) y (ee m)^2 := by
    have b a := bm (((h a).continuous_fderiv (by simp)).clm_apply continuous_const) ((c a).fderiv_apply ℝ (ee m))
    --> b : ∀ (a : Fin n), BM fun x => (fderiv ℝ (f a) x) (ee m)
    refine ((one i (fun a y=>fderiv ℝ (f a) y (ee m)) (fun _=>1) fun a d=>((b d).mi (b a).int).const_mul 1).cg (fun x=>?_) (by simp [sq])).2
    --> x : CF n
    --> ⊢ 1 * (∑ σ, ep ↑σ * ∏ k, (if k = i then fun a y => (fderiv ℝ (f a) y) (ee m) else f) (↑σ k) (x k)) ^ 2 = …
    have d:HasFDerivAt ψ _ x := HasFDerivAt.fun_sum (u:=univ) fun (σ:GG s) _=>(HasFDerivAt.finset_prod (u:=univ) fun k _=>((h (σ.1 k)).differentiable (by simp) (x k)).hasFDerivAt.comp x (hasFDerivAt_apply (𝕜:=ℝ) k x)).const_mul (ep σ.1)
    --> d : HasFDerivAt ψ (∑ i, ep ↑i • ∑ i_1, (∏ j ∈ univ.erase i_1, f (↑i j) (x j)) • fderiv ℝ (f (↑i i_1)) (x i_1) ∘SL ContinuousLinearMap.proj i_1) x
    rw [d.fderiv,one_mul,ContinuousLinearMap.sum_apply];congr 1;refine sum_congr rfl fun σ _=>?_
    --> σ : ↥(GG s);  x✝ : σ ∈ univ
    --> ⊢ … = (ep ↑σ • ∑ i, (∏ j ∈ univ.erase i, f (↑σ j) (x j)) • fderiv ℝ (f (↑σ i)) (x i) ∘SL ContinuousLinearMap.proj i) (Pi.single i (ee m))
    rw [ContinuousLinearMap.smul_apply,ContinuousLinearMap.sum_apply,Fintype.sum_eq_single i (fun k z=>by simp [z]),←prod_erase_mul _ _ (mem_univ i),prod_congr rfl (g:=fun k=>f (σ.1 k) (x k)) fun k z=>by rw [if_neg (ne_of_mem_erase z)]]
    --> ⊢ ep ↑σ * ((∏ k ∈ univ.erase i, f (↑σ k) (x k)) * (if i = i then … else f) (↑σ i) (x i)) = ep ↑σ • (… • …) (Pi.single i (ee m))
    simp
  refine ⟨ψ,sm,cs,fun i j a b x=>?_,N.2 ▸ M0,?_⟩
  --> i j : Fin n;  a : i ≠ j;  b : s i = s j;  x : Fin n → Space  ⊢ ψ (x ∘ ⇑(Equiv.swap i j)) = -ψ x
  · simp only [ψ];rw [←sum_neg_distrib,←Equiv.sum_comp (Equiv.mulRight (⟨_,sw i j b⟩:GG s))]
    --> ⊢ ∑ i_1, ep ↑((Equiv.mulRight ⟨Equiv.swap i j, ⋯⟩) i_1) * ∏ k, f (↑((Equiv.mulRight ⟨Equiv.swap i j, ⋯⟩) i_1) k) ((x ∘ ⇑(Equiv.swap i j)) k) = ∑ x_1, -(ep ↑x_1 * ∏ k, f (↑x_1 k) (x k))
    refine sum_congr rfl fun σ _=>?_
    --> σ : ↥(GG s);  x✝ : σ ∈ univ
    --> ⊢ ep ↑(… σ) * ∏ k, f (↑(… σ) k) ((x ∘ ⇑(Equiv.swap i j)) k) = -(ep ↑σ * ∏ k, f (↑σ k) (x k))
    simp [eps _ a,Equiv.prod_comp (Equiv.swap i j) fun k=>f (σ.1 k) (x k)]
  --> ⊢ En ψ / ∫ (x : CF n), ψ x ^ 2 = (∑ a, ∫ (y : Space), gr (f a) y) + ((1 / 2 * ∑ a, ∑ b, ((Co (fun y => f a y * f a y) fun y => f b y * f b y) - if s a = s b then Co (fun y => f a y * f b y) fun y => f b y * f a y else 0) - ∑ a, ∫ (y : Space), Vn y * (f a y * f a y)) + 162 * NR)
  have k i:∑ m,1/2*∫ x,fderiv ℝ ψ x (Pi.single i (ee m))^2=∑ σ:GG s,∫ y,gr (f (σ.1 i)) y := by
    simp only [K,mul_sum,gr];rw [sum_comm];refine sum_congr rfl fun σ _=>?_
    --> σ : ↥(GG s);  x✝ : σ ∈ univ
    --> ⊢ ∑ x, 1 / 2 * ∫ (y : Space), (fderiv ℝ (f (↑σ i)) y) (ee x) ^ 2 = ∫ (y : Space), ∑ k, (fderiv ℝ (f (↑σ i)) y) (ee k) ^ 2 / 2
    rw [esum fun _=>(kini (h _) (c _) _).div_const _];congr! 1;rw [integral_div];/-> x✝ : Fin 3;  a✝ : x✝ ∈ univ  ⊢ 1 / 2 * ∫ (y : Space), (fderiv ℝ (f (↑σ i)) y) (ee x✝) ^ 2 = (∫ (a : Space), (fderiv ℝ (f (↑σ i)) a) (ee x✝) ^ 2) / 2 -/ ring
  rw [Ene sm cs,P.2,N.2,div_eq_iff M0.ne'];simp only [k,W];rw [S fun a=>∫ y,gr (f a) y];ring
end
section
attribute [local irreducible] nn n2 abbrev PR := Polynomial ℝ
def ev (p:PR) (r:ℝ):ℝ := p.eval (r^2)
@[fun_prop] lemma evc (p):Continuous (ev p) := by unfold ev;/-> ⊢ Continuous fun r => Polynomial.eval (r ^ 2) p -/ fun_prop
lemma evs {p:PR} (h:p.natDegree<n2) (r):ev p r=∑ i∈range n2,p.coeff i*r^(2*i) := by simp only [ev,Polynomial.eval_eq_sum_range' h,pow_mul]
macro "iint":tactic => `(tactic|(intros;apply Continuous.intervalIntegrable;fun_prop))
def IR (R:ℝ) (m:ℕ) (p:PR):ℝ := ∫ r in 0..R,r^m*ev p r
lemma IRs {p:PR} (h:p.natDegree<n2) (R m):IR R m p=∑ i∈range n2,p.coeff i*R^(2*i+m+1)/((2*i+m+1:ℕ):ℝ) := by
  simp only [IR,evs h,mul_comm (_^m),sum_mul,mul_assoc,←pow_add]
  --> ⊢ ∫ (r : ℝ) in 0..R, ∑ x ∈ range n2, Polynomial.coeff p x * r ^ (2 * x + m) = …
  rw [intervalIntegral.integral_finset_sum (by iint)];/-> ⊢ ∑ i ∈ range n2, ∫ (x : ℝ) in 0..R, Polynomial.coeff p i * x ^ (2 * i + m) = … -/ simp [mul_div_assoc]
lemma IRa (R m p q):IR R m (p+q)=IR R m p+IR R m q := by
  simp only [IR,ev,Polynomial.eval_add,mul_add];/-> ⊢ ∫ (r : ℝ) in 0..R, r ^ m * Polynomial.eval (r ^ 2) p + r ^ m * Polynomial.eval (r ^ 2) q = (∫ (r : ℝ) in 0..R, r ^ m * Polynomial.eval (r ^ 2) p) + ∫ (r : ℝ) in 0..R, r ^ m * Polynomial.eval (r ^ 2) q -/ exact intervalIntegral.integral_add (by iint) (by iint)
lemma IRm (R m p) (c:ℝ):IR R m (c•p)=c*IR R m p := by simp [IR,ev,mul_left_comm _ c]
def P1 (l a:ℕ):PR := ∑ i∈range nn,Polynomial.monomial i (q0 l a i)
def PW:PR := (Polynomial.C (3.55^2)-Polynomial.X)^2
def P2 (l a:ℕ):PR := PW*P1 l a
def P3 (l a:ℕ):PR := ∑ k∈range 3,(GS l a k/√(nr l a))•P2 l k
lemma P2c (l a j):(P2 l a).coeff j=q2 l a j := by
  have e j:(P1 l a).coeff j=q1 l a j := by simp [P1,q1,Polynomial.coeff_monomial]
  rw [show P2 l a=Polynomial.C (3.55^4)*P1 l a-Polynomial.C (2*3.55^2)*(Polynomial.X^1*P1 l a)+Polynomial.X^2*P1 l a by simp only [P2,PW,map_pow,map_mul,map_ofNat];/-> ⊢ (Polynomial.C 3.55 ^ 2 - Polynomial.X) ^ 2 * P1 l a = Polynomial.C 3.55 ^ 4 * P1 l a - 2 * Polynomial.C 3.55 ^ 2 * (Polynomial.X ^ 1 * P1 l a) + Polynomial.X ^ 2 * P1 l a -/ ring]
  --> ⊢ Polynomial.coeff (Polynomial.C (3.55 ^ 4) * P1 l a - Polynomial.C (2 * 3.55 ^ 2) * (Polynomial.X ^ 1 * P1 l a) + Polynomial.X ^ 2 * P1 l a) j = q2 l a j
  simp only [Polynomial.coeff_add,Polynomial.coeff_sub,Polynomial.coeff_C_mul,Polynomial.coeff_X_pow_mul',e,q2]
lemma P3c (l a j):(P3 l a).coeff j=q3 l a j := by simp [P3,q3,P2c]
lemma P2d (l a):(P2 l a).natDegree ≤ 714 := Polynomial.natDegree_mul_le_of_le (m:=2) (n:=712) (by unfold PW;compute_degree) (Polynomial.natDegree_sum_le_of_forall_le _ _ fun i h=>(Polynomial.natDegree_monomial_le _).trans (by simpa only [nn] using (mem_range.1 h).le))
lemma P3d (l a):(P3 l a).natDegree ≤ 714 := Polynomial.natDegree_sum_le_of_forall_le _ _ fun i _=>(Polynomial.natDegree_smul_le _ _).trans (P2d _ _)
lemma md {p q:PR} (h:p.natDegree ≤ 714) (k:q.natDegree ≤ 714):(p*q).natDegree<n2 := (Polynomial.natDegree_mul_le_of_le h k).trans_lt (by norm_num [n2,nn])
lemma cm (p q:PR) (i):(p*q).coeff i=∑ j∈range (i+1),p.coeff j*q.coeff (i-j) := by rw [Polynomial.coeff_mul,Finset.Nat.sum_antidiagonal_eq_sum_range_succ_mk]
lemma P3o (H:Facts) {l a b} (hl:l<2) (ha:a<3) (hb:b<3):IR 3.55 (2*l+2) (P3 l a*P3 l b)=if a=b then 1 else 0 := by
  have s j k:IR 3.55 (2*l+2) (P2 l j*P2 l k)=SS l j k := by simp only [IRs (md (P2d _ _) (P2d _ _)),cm,P2c,SS,RP]
  have y j k:SS l j k=SS l k j := by rw [←s,←s,mul_comm (P2 _ _)]
  trans (∑ j∈range 3,∑ k∈range 3,GS l a j*GS l b k*SS l j k)/(√(nr l a)*√(nr l b))
  --> ⊢ … = (∑ j ∈ range 3, ∑ k ∈ range 3, GS l a j * GS l b k * SS l j k) / (√(nr l a) * √(nr l b))
  · simp only [P3,sum_range_succ,sum_range_zero,zero_add,add_mul,mul_add,smul_mul_smul_comm,IRa,IRm,s];ring
  --> ⊢ (∑ j ∈ range 3, ∑ k ∈ range 3, GS l a j * GS l b k * SS l j k) / (√(nr l a) * √(nr l b)) = if a = b then 1 else 0
  have p := H.2.2.2.2.2.2.2.1 l hl a ha
  --> p : 0 < nr l a
  split_ifs with e
  --> e : a = b
  --> ⊢ (∑ j ∈ range 3, ∑ k ∈ range 3, GS l a j * GS l b k * SS l j k) / (√(nr l a) * √(nr l b)) = 1
  · subst e;rw [Real.mul_self_sqrt p.le];/-> hb : a < 3  ⊢ (∑ j ∈ range 3, ∑ k ∈ range 3, GS l a j * GS l a k * SS l j k) / nr l a = 1 -/ exact div_self p.ne'
  --> e : ¬a = b
  --> ⊢ (∑ j ∈ range 3, ∑ k ∈ range 3, GS l a j * GS l b k * SS l j k) / (√(nr l a) * √(nr l b)) = 0
  rw [div_eq_zero_iff];left
  --> ⊢ ∑ j ∈ range 3, ∑ k ∈ range 3, GS l a j * GS l b k * SS l j k = 0
  interval_cases a <;> interval_cases b <;> first | omega | (simp [sum_range_succ,GS,y 1 0,y 2 0,y 2 1] <;> ring)
def PP (a:ℕ):PR := P3 (a/3) (a%3)
def PD:PR := PP 0*PP 0+PP 1*PP 1+PP 2*PP 2+Polynomial.C 3*(Polynomial.X^1*(PP 3*PP 3+PP 4*PP 4))
lemma PPc (a b i):(PP a*PP b).coeff i=pr a b i := by simp only [cm,PP,P3c,pr]
lemma PDc (i):PD.coeff i=den 25 i := by simp only [PD,Polynomial.coeff_add,Polynomial.coeff_C_mul,Polynomial.coeff_X_pow_mul',PPc,den,lt_irrefl,if_false]
lemma PDd:PD.natDegree<n2 := by
  have h a:(PP a*PP a).natDegree ≤ 1428 := Polynomial.natDegree_mul_le_of_le (P3d _ _) (P3d _ _)
  have k a := (h a).trans (Nat.le_succ _)
  --> k : ∀ (a : ℕ), Polynomial.natDegree (PP a * PP a) ≤ Nat.succ 1428
  have A := @Polynomial.natDegree_add_le_of_degree_le ℝ _
  --> A : ∀ {p q : Polynomial ℝ} {n : ℕ}, p.natDegree ≤ n → q.natDegree ≤ n → (p + q).natDegree ≤ n
  exact (A (A (A (k 0) (k 1)) (k 2)) ((Polynomial.natDegree_C_mul_le _ _).trans (Polynomial.natDegree_mul_le_of_le (Polynomial.natDegree_X_pow_le 1) (A (h 3) (h 4))))).trans_lt (by norm_num [n2,nn])
def rd (p:PR) := cut 3.55 fun x=>ev p ‖x‖/kap
lemma rdB (p):BI (rd p) := cutB (by fun_prop) _
lemma KKe {p:PR} (h:p.natDegree<n2) {a} (c:∀ i,p.coeff i=den a i) {l} (hl:l<3):HI (volume.prod volume) (fun z:Space×Space=>rd p z.1*(rd p z.2/‖z.1-z.2‖)*dot z.1 z.2^l) (KK a l) := by
  have k0 := kap0
  --> k0 : 0 < kap
  have J m k:JJ a m k=∫ r in 0..3.55,r^m*ev p r*IR r k p := by
    have e (r:ℝ):r^m*ev p r*IR r k p=∑ j∈range n2,p.coeff j/((2*j+k+1:ℕ):ℝ)*(r^(m+(2*j+k+1))*ev p r) := by rw [IRs h,mul_sum];/-> ⊢ ∑ i ∈ range n2, r ^ m * ev p r * (Polynomial.coeff p i * r ^ (2 * i + k + 1) / ↑(2 * i + k + 1)) = … -/ exact sum_congr rfl fun _ _=>by ring
    simp only [e];rw [intervalIntegral.integral_finset_sum (by iint)]
    --> ⊢ JJ a m k = ∑ i ∈ range n2, ∫ (x : ℝ) in 0..3.55, Polynomial.coeff p i / ↑(2 * i + k + 1) * (x ^ (m + (2 * i + k + 1)) * ev p x)
    simp only [intervalIntegral.integral_const_mul,←IR.eq_1,IRs h,JJ,mul_sum,c,RP]
    --> ⊢ ∑ i ∈ range n2, ∑ i_1 ∈ range n2, den a i * 3.55 ^ (2 * i + m + 1) * (den a i_1 * 3.55 ^ (2 * i_1 + k + 1) / ↑(2 * i_1 + k + 1) / ↑(2 * i + (m + (2 * i_1 + k + 1)) + 1)) = ∑ x ∈ range n2, ∑ i ∈ range n2, den a x / ↑(2 * x + k + 1) * (den a i * 3.55 ^ (2 * i + (m + (2 * x + k + 1)) + 1) / ↑(2 * i + (m + (2 * x + k + 1)) + 1))
    rw [sum_comm];generalize (3.55:ℝ)=R;/-> R : ℝ  ⊢ ∑ y ∈ range n2, ∑ x ∈ range n2, den a x * R ^ (2 * x + m + 1) * (den a y * R ^ (2 * y + k + 1) / ↑(2 * y + k + 1) / ↑(2 * x + (m + (2 * y + k + 1)) + 1)) = ∑ x ∈ range n2, ∑ i ∈ range n2, den a x / ↑(2 * x + k + 1) * (den a i * R ^ (2 * i + (m + (2 * x + k + 1)) + 1) / …) -/ exact sum_congr rfl fun _ _=>sum_congr rfl fun _ _=>by ring
  have ic k:Continuous fun r=>IR r k p := by simp only [IRs h];/-> ⊢ Continuous fun r => ∑ i ∈ range n2, Polynomial.coeff p i * r ^ (2 * i + k + 1) / ↑(2 * i + k + 1) -/ fun_prop
  set F := fun z:Space×Space=>rd p z.1*(rd p z.2/‖z.1-z.2‖)*dot z.1 z.2^l
  --> ⊢ HI (volume.prod volume) F (KK a l)
  have I:Integrable F (volume.prod volume) := by
    refine (((rdB p).two (rdB p)).integrableOn.mul_continuousOn (g':=fun z=>dot z.1 z.2^l) (Continuous.continuousOn (by unfold dot;fun_prop)) (isCompact_closedBall 0 3.55)).integrable_of_forall_notMem_eq_zero fun z h=>?_
    --> z : Space × Space;  h : z ∉ Metric.closedBall 0 3.55
    --> ⊢ rd p z.1 * (rd p z.2 / ‖z.1 - z.2‖) * dot z.1 z.2 ^ l = 0
    rw [mem_closedBall_zero_iff,not_le,Prod.norm_def,lt_max_iff] at h
    --> h : 3.55 < ‖z.1‖ ∨ 3.55 < ‖z.2‖
    rcases h with h|h <;> simp [rd,cut,h.not_gt]
  let G := {z:Space×Space|‖z.2‖<‖z.1‖}.indicator F
  have g:Integrable G (volume.prod volume) := I.indicator (measurableSet_lt (by fun_prop) (by fun_prop))
  refine ⟨I,?_⟩
  --> ⊢ ∫ (x : Space × Space), F x ∂volume.prod volume = KK a l
  rw [integral_congr_ae (g:=fun z=>G z+G z.swap) (nne.mono fun z h=>by
    --> z : Space × Space;  h : ‖z.2‖ ≠ ‖z.1‖  ⊢ F z = (fun z => G z + G z.swap) z
    rcases h.lt_or_gt with h|h <;> simp [G,h,h.not_gt]
    --> h : ‖z.1‖ < ‖z.2‖  ⊢ F z = F z.swap
    simp only [F,Prod.swap,norm_sub_rev z.2,doti,real_inner_comm z.2];ring),integral_add g (by exact g.swap),integral_prod_swap,integral_prod _ g,
    pol g.integral_prod_left (R:=3.55) (by norm_num) (fun x h=>by simp [G,F,Set.indicator,rd,cut,h]) (g:=fun r=>kap⁻¹*if l=0 then r^1*ev p r*IR r 2 p else if l=1 then 1/3*(r^1*ev p r*IR r 4 p) else 1/3*(r^3*ev p r*IR r 4 p)+2/15*(r^1*ev p r*IR r 6 p))]
  · rw [intervalIntegral.integral_const_mul,mul_inv_cancel_left₀ k0.ne',KK]
    split_ifs
    --> h✝ : l = 0
    --> ⊢ (∫ (x : ℝ) in 0..3.55, x ^ 1 * ev p x * IR x 2 p) + ∫ (x : ℝ) in 0..3.55, x ^ 1 * ev p x * IR x 2 p = 2 * JJ a 1 2
    · rw [J];/-> ⊢ … = 2 * ∫ (r : ℝ) in 0..3.55, r ^ 1 * ev p r * IR r 2 p -/ ring
    --> h✝¹ : ¬l = 0;  h✝ : l = 1
    --> ⊢ (∫ (x : ℝ) in 0..3.55, 1 / 3 * (x ^ 1 * ev p x * IR x 4 p)) + ∫ (x : ℝ) in 0..3.55, 1 / 3 * (x ^ 1 * ev p x * IR x 4 p) = 2 / 3 * JJ a 1 4
    · rw [J,intervalIntegral.integral_const_mul];/-> ⊢ (1 / 3 * ∫ (x : ℝ) in 0..3.55, x ^ 1 * ev p x * IR x 4 p) + 1 / 3 * ∫ (x : ℝ) in 0..3.55, x ^ 1 * ev p x * IR x 4 p = 2 / 3 * ∫ (r : ℝ) in 0..3.55, r ^ 1 * ev p r * IR r 4 p -/ ring
    --> h✝¹ : ¬l = 0;  h✝ : ¬l = 1
    --> ⊢ (∫ (x : ℝ) in 0..3.55, 1 / 3 * (x ^ 3 * ev p x * IR x 4 p) + 2 / 15 * (x ^ 1 * ev p x * IR x 6 p)) + ∫ (x : ℝ) in 0..3.55, 1 / 3 * (x ^ 3 * ev p x * IR x 4 p) + 2 / 15 * (x ^ 1 * ev p x * IR x 6 p) = 2 / 3 * JJ a 3 4 + 4 / 15 * JJ a 1 6
    · rw [J,J,intervalIntegral.integral_add (by iint) (by iint)];simp only [intervalIntegral.integral_const_mul];/-> ⊢ ((1 / 3 * ∫ (x : ℝ) in 0..3.55, x ^ 3 * ev p x * IR x 4 p) + 2 / 15 * ∫ (x : ℝ) in 0..3.55, x ^ 1 * ev p x * IR x 6 p) + ((1 / 3 * ∫ (x : ℝ) in 0..3.55, x ^ 3 * ev p x * IR x 4 p) + 2 / 15 * ∫ (x : ℝ) in 0..3.55, x ^ 1 * ev p x * IR x 6 p) = (2 / 3 * ∫ (x : ℝ) in 0..3.55, x ^ 3 * ev p x * IR x 4 p) + 4 / 15 * ∫ (x : ℝ) in 0..3.55, x ^ 1 * ev p x * IR x 6 p -/ ring
  --> ⊢ ∀ (r : ℝ), 0 < r → r < 3.55 → r ^ 2 * ∫ (w : ↑Sp), ∫ (y : Space), G (r • ↑w, y) ∂sg = kap⁻¹ * if l = 0 then r ^ 1 * ev p r * IR r 2 p else if l = 1 then 1 / 3 * (r ^ 1 * ev p r * IR r 4 p) else 1 / 3 * (r ^ 3 * ev p r * IR r 4 p) + 2 / 15 * (r ^ 1 * ev p r * IR r 6 p)
  intro r r0 r1
  --> r : ℝ;  r0 : 0 < r;  r1 : r < 3.55
  have e (w:Sp):∫ y,G (r•w.1,y)=ev p r/kap^2*(kap*∫ q in 0..r,q^2*(ev p q*kl l r q)) := by
    have := newton (evc p) r0.le (nw r0 w).ge hl
    --> this : ∫ (y : Space), cut r (fun y => ev p ‖y‖ * dot (r • ↑w) y ^ l) y / ‖r • ↑w - y‖ = kap * ∫ (q : ℝ) in 0..r, q ^ 2 * (ev p q * kl l ‖r • ↑w‖ q)
    rw [nw r0] at this;rw [←this,←integral_const_mul];congr 1;ext y
    --> this : … = kap * ∫ (q : ℝ) in 0..r, q ^ 2 * (ev p q * kl l r q);  y : Space
    --> ⊢ G (r • ↑w, y) = ev p r / kap ^ 2 * (cut r (fun y => ev p ‖y‖ * dot (r • ↑w) y ^ l) y / ‖r • ↑w - y‖)
    by_cases z:‖y‖<r
    --> z : ‖y‖ < r
    · simp [G,F,rd,cut,nw r0,z,r1,z.trans r1];/-> ⊢ ev p r / kap * (ev p ‖y‖ / kap / ‖r • ↑w - y‖) * dot (r • ↑w) y ^ l = ev p r / kap ^ 2 * (ev p ‖y‖ * dot (r • ↑w) y ^ l / ‖r • ↑w - y‖) -/ ring
    --> z : ¬‖y‖ < r
    · simp [G,cut,nw r0,z]
  simp only [e,integral_const,probReal_univ,one_smul,IR,←intervalIntegral.integral_const_mul,kl]
  split_ifs
  on_goal 3 => rw [←intervalIntegral.integral_add (by iint) (by iint)]
  --> h✝ : l = 0
  --> ⊢ ∫ (x : ℝ) in 0..r, r ^ 2 * (ev p r / kap ^ 2 * (kap * (x ^ 2 * (ev p x * (1 / r))))) = kap⁻¹ * ∫ (x : ℝ) in 0..r, r ^ 1 * ev p r * (x ^ 2 * ev p x)
  all_goals rw [←intervalIntegral.integral_const_mul];congr 1;ext q;field_simp
def ob (p:PR) (m:Fin 4) := cut 3.55 fun x=>(√kap)⁻¹*(ev p ‖x‖*(YY m).1 x)
lemma obm (p q m k x):ob p m x*ob q k x=rd (p*q) x*((YY m).1 x*(YY k).1 x) := by
  unfold ob rd cut;split_ifs
  --> h✝ : ‖x‖ < 3.55
  --> ⊢ (fun x => (√kap)⁻¹ * (ev p ‖x‖ * ↑(YY m) x)) x * (fun x => (√kap)⁻¹ * (ev q ‖x‖ * ↑(YY k) x)) x = (fun x => ev (p * q) ‖x‖ / kap) x * (↑(YY m) x * ↑(YY k) x)
  · conv_rhs => rw [←Real.sq_sqrt kap0.le]
    --> ⊢ … = (fun x => ev (p * q) ‖x‖ / √kap ^ 2) x * (↑(YY m) x * ↑(YY k) x)
    simp only [ev,Polynomial.eval_mul];/-> ⊢ (√kap)⁻¹ * (Polynomial.eval (‖x‖ ^ 2) p * ↑(YY m) x) * ((√kap)⁻¹ * (Polynomial.eval (‖x‖ ^ 2) q * ↑(YY k) x)) = Polynomial.eval (‖x‖ ^ 2) p * Polynomial.eval (‖x‖ ^ 2) q / √kap ^ 2 * (↑(YY m) x * ↑(YY k) x) -/ ring
  --> h✝ : ¬‖x‖ < 3.55  ⊢ 0 * 0 = 0 * (↑(YY m) x * ↑(YY k) x)
  · simp
lemma obc (p m):HasCompactSupport (ob p m) := .intro (isCompact_closedBall 0 3.55) fun x h=>if_neg fun k=>h (by simpa using k.le)
lemma obs (a m):ContDiff ℝ 1 (ob (PP a) m) ∧ ∀ x,¬‖x‖<3.55 → gr (ob (PP a) m) x=0 := by
  obtain ⟨q,e⟩:PW∣PP a := by unfold PP P3;/-> ⊢ PW ∣ ∑ k ∈ range 3, (GS (a / 3) (a % 3) k / √(nr (a / 3) (a % 3))) • P2 (a / 3) k -/ exact dvd_sum fun k _=>by rw [P2,←mul_smul_comm];/-> k : ℕ;  x✝ : k ∈ range 3  ⊢ PW ∣ PW * (GS (a / 3) (a % 3) k / √(nr (a / 3) (a % 3))) • P1 (a / 3) k -/ exact dvd_mul_right _ _
  let g (x:Space) := 2*(√kap)⁻¹*(ev q ‖x‖*(YY m).1 x)
  have n:ContDiff ℝ 1 fun x:Space=>‖x‖^2 := contDiff_norm_sq ℝ
  have G:ContDiff ℝ 1 g := contDiff_const.mul (((q.contDiff_aeval (𝕜:=ℝ) 1).comp n).mul ((vs _).of_le (by simp)))
  have T:ContDiff ℝ 1 (TP 2) := contDiff_one_iff_deriv.2 ⟨fun x=>(TPd 0 x).differentiableAt,by rw [funext fun x=>(TPd 0 x).deriv];unfold TP;/-> ⊢ Continuous fun x => max x 0 ^ (0 + 1) / ↑(0 + 1).factorial -/ fun_prop⟩
  have z (x:Space) (h:¬‖x‖<3.55):max (3.55^2-‖x‖^2) 0=0 := max_eq_right (by nlinarith)
  have E:ob (PP a) m=fun x=>TP 2 (3.55^2-‖x‖^2)*g x := by
    ext x;unfold ob cut TP;split_ifs with h
    --> x : Space;  h : ‖x‖ < 3.55
    --> ⊢ (fun x => (√kap)⁻¹ * (ev (PP a) ‖x‖ * ↑(YY m) x)) x = max (3.55 ^ 2 - ‖x‖ ^ 2) 0 ^ 2 / ↑(Nat.factorial 2) * g x
    · rw [max_eq_left (by nlinarith [norm_nonneg x])];simp [e,g,ev,PW];/-> ⊢ (√kap)⁻¹ * ((3.55 ^ 2 - ‖x‖ ^ 2) ^ 2 * Polynomial.eval (‖x‖ ^ 2) q * ↑(YY m) x) = (3.55 ^ 2 - ‖x‖ ^ 2) ^ 2 / 2 * (2 * (√kap)⁻¹ * (Polynomial.eval (‖x‖ ^ 2) q * ↑(YY m) x)) -/ ring
    --> x : Space;  h : ¬‖x‖ < 3.55  ⊢ 0 = max (3.55 ^ 2 - ‖x‖ ^ 2) 0 ^ 2 / ↑(Nat.factorial 2) * g x
    · simp [z x h]
  rw [E];refine ⟨(T.comp (contDiff_const.sub n)).mul G,fun x h=>?_⟩
  --> x : Space;  h : ¬‖x‖ < 3.55  ⊢ gr (fun x => TP 2 (3.55 ^ 2 - ‖x‖ ^ 2) * g x) x = 0
  unfold gr
  --> ⊢ ∑ k, (fderiv ℝ (fun x => TP 2 (3.55 ^ 2 - ‖x‖ ^ 2) * g x) x) (ee k) ^ 2 / 2 = 0
  erw [(((TPd 0 _).comp_hasFDerivAt x ((n.differentiable (by simp) x).hasFDerivAt.const_sub (3.55^2))).fun_mul (G.differentiable (by simp) x).hasFDerivAt).fderiv]
  --> ⊢ ∑ k, ((TP (0 + 2) ∘ fun x => 3.55 ^ 2 - ‖x‖ ^ 2) x • fderiv ℝ g x + g x • TP (0 + 1) (3.55 ^ 2 - ‖x‖ ^ 2) • -fderiv ℝ (fun x => ‖x‖ ^ 2) x) (ee k) ^ 2 / 2 = 0
  simp [TP,z x h]
lemma obd (p m k) {x:Space} (h:‖x‖<3.55):fderiv ℝ (ob p m) x (ee k)^2=(2*x k*ev p.derivative ‖x‖*(YY m).1 x+ev p ‖x‖*(if m=k.succ then √3 else 0))^2/kap := by
  have y:fderiv ℝ (YY m).1 x (ee k)=if m=k.succ then √3 else 0 := by
    cases m using Fin.cases with
    --> ⊢ (fderiv ℝ (↑(YY 0)) x) (ee k) = if 0 = k.succ then √3 else 0
    | zero => simp [YY,(Fin.succ_ne_zero k).symm]
    | succ j =>
      --> j : Fin 3  ⊢ (fderiv ℝ (↑(YY j.succ)) x) (ee k) = if j.succ = k.succ then √3 else 0
      rw [show (YY j.succ).1=⇑(√3•(EuclideanSpace.proj j:Space→L[ℝ]ℝ)) by fin_cases j <;> rfl,ContinuousLinearMap.fderiv];/-> ⊢ (√3 • EuclideanSpace.proj j) (ee k) = if j.succ = k.succ then √3 else 0 -/ simp
  have d := ((((p.hasDerivAt _).comp_hasFDerivAt x (hasStrictFDerivAt_norm_sq x).hasFDerivAt).fun_mul (vd (YY m) x).hasFDerivAt).const_mul (√kap)⁻¹).congr_of_eventuallyEq (f₁:=ob p m) (((continuous_norm.tendsto x).eventually (gt_mem_nhds h)).mono fun y h=>if_pos h)
  --> d : HasFDerivAt (ob p m) ((√kap)⁻¹ • (((fun x => Polynomial.eval x p) ∘ fun x => ‖x‖ ^ 2) x • fderiv ℝ (↑(YY m)) x + ↑(YY m) x • Polynomial.eval (‖x‖ ^ 2) (Polynomial.derivative p) • 2 • (innerSL ℝ) x)) x
  rw [d.fderiv,←y]
  --> ⊢ ((√kap)⁻¹ • (((fun x => Polynomial.eval x p) ∘ fun x => ‖x‖ ^ 2) x • fderiv ℝ (↑(YY m)) x + ↑(YY m) x • Polynomial.eval (‖x‖ ^ 2) (Polynomial.derivative p) • 2 • (innerSL ℝ) x)) (ee k) ^ 2 = (… + ev p ‖x‖ * (fderiv ℝ (↑(YY m)) x) (ee k)) ^ 2 / kap
  conv_rhs => rw [←Real.sq_sqrt kap0.le]
  --> ⊢ … = … / √kap ^ 2
  simp [ev,EuclideanSpace.inner_single_right];/-> ⊢ ((√kap)⁻¹ * (Polynomial.eval (‖x‖ ^ 2) p * (fderiv ℝ (↑(YY m)) x) (ee k)) + (√kap)⁻¹ * (↑(YY m) x * (… * (2 * x.ofLp k)))) ^ 2 = (2 * x.ofLp k * Polynomial.eval (‖x‖ ^ 2) (Polynomial.derivative p) * ↑(YY m) x + Polynomial.eval (‖x‖ ^ 2) p * (fderiv ℝ (↑(YY m)) x) (ee k)) ^ 2 / √kap ^ 2 -/ ring
def sh:Fin 9→ℕ := ![0,1,2,3,3,3,4,4,4]
def am:Fin 9→Fin 4 := ![0,0,0,1,2,3,1,2,3]
def ch (a:Fin 9) := ob (PP (sh a)) (am a)
lemma s9 (f:ℕ→Fin 4→ℝ):∑ a,f (sh a) (am a)=f 0 0+f 1 0+f 2 0+(f 3 1+f 3 2+f 3 3)+(f 4 1+f 4 2+f 4 3) := by simp [Fin.sum_univ_succ,sh,am,add_assoc]
lemma chB (a b):BI fun x=>ch a x*ch b x := (bm ((obs _ _).1.continuous.mul (obs _ _).1.continuous) (obc _ _).mul_right).bi
lemma cho (H:Facts) (a b):∫ x,ch a x*ch b x=if a=b then 1 else 0 := by
  have y m (r:ℝ) x:(YY m).1 (r•x)=r^ll m*(YY m).1 x := by fin_cases m <;> simp [YY,ll] <;> ring
  rw [pol (chB a b).1 (R:=3.55) (by norm_num) (fun x h=>by simp [ch,ob,cut,h]) (g:=fun r=>kap⁻¹*(r^(ll (am a)+ll (am b)+2)*ev (PP (sh a)*PP (sh b)) r*av (YY (am a)*YY (am b)))) (fun r p q=>by
    --> r : ℝ;  p : 0 < r;  q : r < 3.55
    --> ⊢ r ^ 2 * ∫ (w : ↑Sp), ch a (r • ↑w) * ch b (r • ↑w) ∂sg = kap⁻¹ * (r ^ (ll (am a) + ll (am b) + 2) * ev (PP (sh a) * PP (sh b)) r * av (YY (am a) * YY (am b)))
    simp only [ch,obm,rd,cut,nw p,if_pos q,y,avd,←integral_const_mul];congr 1;ext w;simp;ring),intervalIntegral.integral_const_mul,mul_inv_cancel_left₀ kap0.ne',YO]
  --> ⊢ (∫ (x : ℝ) in 0..3.55, x ^ (ll (am a) + ll (am b) + 2) * ev (PP (sh a) * PP (sh b)) x * if am a = am b then 1 else 0) = if a = b then 1 else 0
  by_cases e:am a=am b
  --> e : am a = am b
  · have k:∀ a b,am a=am b→ll (am a)+ll (am b)=2*(sh a/3) ∧ sh b/3=sh a/3 ∧ sh a/3<2 ∧ (a=b↔sh a%3=sh b%3) := by decide
    obtain ⟨i,j,k,l⟩ := k a b e
    --> i : ll (am a) + ll (am b) = 2 * (sh a / 3);  j : sh b / 3 = sh a / 3;  k : sh a / 3 < 2
    --> l : a = b ↔ sh a % 3 = sh b % 3
    simp only [if_pos e,mul_one,i,PP,j,l]
    --> ⊢ ∫ (x : ℝ) in 0..3.55, x ^ (2 * (sh a / 3) + 2) * ev (P3 (sh a / 3) (sh a % 3) * P3 (sh a / 3) (sh b % 3)) x = if sh a % 3 = sh b % 3 then 1 else 0
    exact P3o H k (by omega) (by omega)
  --> e : ¬am a = am b
  · simp [e,show a≠b from fun h=>e (h ▸ rfl)]
lemma Is (a m):I0 a m=IR 3.55 m (PP a*PP a) ∧ I1 a m=IR 3.55 m (PP a*(PP a).derivative) ∧ I2 a m=IR 3.55 m ((PP a).derivative*(PP a).derivative) := by
  have h:(PP a).natDegree ≤ 714 := P3d _ _
  have k:(PP a).derivative.natDegree ≤ 714 := (Polynomial.natDegree_derivative_le _).trans (by omega)
  rw [IRs (md h h),IRs (md h k),IRs (md k k)]
  --> ⊢ I0 a m = ∑ i ∈ range n2, Polynomial.coeff (PP a * PP a) i * 3.55 ^ (2 * i + m + 1) / ↑(2 * i + m + 1) ∧ I1 a m = ∑ i ∈ range n2, Polynomial.coeff … i * 3.55 ^ (2 * i + m + 1) / ↑(2 * i + m + 1) ∧ I2 a m = ∑ i ∈ range n2, Polynomial.coeff … i * 3.55 ^ (2 * i + m + 1) / ↑(2 * i + m + 1)
  simp only [I0,I1,I2,pr,qd,RP,cm,Polynomial.coeff_derivative,PP,P3c,and_self]
lemma obi (a m):Integrable (gr (ob (PP a) m)) := gri (obs a m).1 (obc _ _)
lemma r3:√3^2=(3:ℝ) := by simp
lemma kins (a):∫ x,gr (ob (PP a) 0) x=2*I2 a 4 := by
  have := kap0
  --> this : 0 < kap
  rw [pol (obi a 0) (by norm_num) (obs a 0).2 (g:=fun r=>2/kap*(r^4*ev ((PP a).derivative*(PP a).derivative) r)),intervalIntegral.integral_const_mul,←IR,(Is _ _).2.2]
  --> ⊢ kap * (2 / kap * IR 3.55 4 (Polynomial.derivative (PP a) * Polynomial.derivative (PP a))) = 2 * IR 3.55 4 (Polynomial.derivative (PP a) * Polynomial.derivative (PP a))
  · field_simp
  --> ⊢ ∀ (r : ℝ), 0 < r → r < 3.55 → r ^ 2 * ∫ (w : ↑Sp), gr (ob (PP a) 0) (r • ↑w) ∂sg = 2 / kap * (r ^ 4 * ev (Polynomial.derivative (PP a) * Polynomial.derivative (PP a)) r)
  intro r p q
  --> r : ℝ;  p : 0 < r;  q : r < 3.55
  have e x (h:‖x‖<3.55):gr (ob (PP a) 0) x=2*‖x‖^2*ev (PP a).derivative ‖x‖^2/kap := by
    simp only [gr,obd _ _ _ h,Fin.sum_univ_three,nsq];simp [YY];/-> ⊢ (2 * x.ofLp 0 * …) ^ 2 / kap / 2 + (2 * x.ofLp 1 * ev (Polynomial.derivative (PP a)) ‖x‖) ^ 2 / kap / 2 + (2 * x.ofLp 2 * ev (Polynomial.derivative (PP a)) ‖x‖) ^ 2 / kap / 2 = 2 * (x.ofLp 0 ^ 2 + x.ofLp 1 ^ 2 + x.ofLp 2 ^ 2) * ev (Polynomial.derivative (PP a)) ‖x‖ ^ 2 / kap -/ ring
  simp [e,nw p,q,ev];/-> ⊢ r ^ 2 * (2 * r ^ 2 * Polynomial.eval (r ^ 2) (Polynomial.derivative (PP a)) ^ 2 / kap) = 2 / kap * (r ^ 4 * (Polynomial.eval (r ^ 2) (Polynomial.derivative (PP a)) * Polynomial.eval (r ^ 2) (Polynomial.derivative (PP a)))) -/ ring
lemma kinp (a):(∫ x,gr (ob (PP a) 1) x)+(∫ x,gr (ob (PP a) 2) x)+(∫ x,gr (ob (PP a) 3) x)=6*I2 a 6+6*I1 a 4+9/2*I0 a 2 := by
  have I := ((hi (obi a 1)).add (hi (obi a 2))).add (hi (obi a 3))
  --> I : HI volume (fun x => gr (ob (PP a) 1) x + gr (ob (PP a) 2) x + gr (ob (PP a) 3) x) (((∫ (x : Space), gr (ob (PP a) 1) x) + ∫ (x : Space), gr (ob (PP a) 2) x) + ∫ (x : Space), gr (ob (PP a) 3) x)
  rw [←I.2,pol I.1 (R:=3.55) (by norm_num) (fun x h=>by simp [(obs a _).2 x h]) (g:=fun r=>kap⁻¹*(6*(r^6*ev ((PP a).derivative*(PP a).derivative) r)+6*(r^4*ev (PP a*(PP a).derivative) r)+9/2*(r^2*ev (PP a*PP a) r))),intervalIntegral.integral_const_mul,mul_inv_cancel_left₀ kap0.ne']
  --> ⊢ ∫ (x : ℝ) in 0..3.55, 6 * (x ^ 6 * ev (Polynomial.derivative (PP a) * Polynomial.derivative (PP a)) x) + 6 * (x ^ 4 * ev (PP a * Polynomial.derivative (PP a)) x) + 9 / 2 * (x ^ 2 * ev (PP a * PP a) x) = …
  · rw [intervalIntegral.integral_add (by iint) (by iint),intervalIntegral.integral_add (by iint) (by iint)];/-> ⊢ ((∫ (x : ℝ) in 0..3.55, …) + ∫ (x : ℝ) in 0..3.55, …) + ∫ (x : ℝ) in 0..3.55, … = … -/ simp only [Is,IR,intervalIntegral.integral_const_mul]
  --> ⊢ ∀ (r : ℝ), 0 < r → r < 3.55 → r ^ 2 * ∫ (w : ↑Sp), gr (ob (PP a) 1) (r • ↑w) + gr (ob (PP a) 2) (r • ↑w) + gr (ob (PP a) 3) (r • ↑w) ∂sg = kap⁻¹ * (6 * (r ^ 6 * ev (Polynomial.derivative (PP a) * Polynomial.derivative (PP a)) r) + 6 * (r ^ 4 * ev (PP a * Polynomial.derivative (PP a)) r) + 9 / 2 * (r ^ 2 * ev (PP a * PP a) r))
  intro r p q
  --> r : ℝ;  p : 0 < r;  q : r < 3.55
  have e x (h:‖x‖<3.55):gr (ob (PP a) 1) x+gr (ob (PP a) 2) x+gr (ob (PP a) 3) x=√3^2*(2*(‖x‖^2)^2*ev (PP a).derivative ‖x‖^2+2*‖x‖^2*ev (PP a).derivative ‖x‖*ev (PP a) ‖x‖+3/2*ev (PP a) ‖x‖^2)/kap := by
    simp only [gr,obd _ _ _ h,Fin.sum_univ_three,nsq,YY];generalize √3=t;simp;/-> t : ℝ  ⊢ (long) -/ ring
  simp [e,nw p,q,ev];ring
lemma rho (x):∑ a,ch a x*ch a x=rd PD x := by
  refine (s9 fun a m=>ob (PP a) m x*ob (PP a) m x).trans ?_
  --> ⊢ ob (PP 0) 0 x * ob (PP 0) 0 x + ob (PP 1) 0 x * ob (PP 1) 0 x + ob (PP 2) 0 x * ob (PP 2) 0 x + (ob (PP 3) 1 x * ob (PP 3) 1 x + ob (PP 3) 2 x * ob (PP 3) 2 x + ob (PP 3) 3 x * ob (PP 3) 3 x) + (ob (PP 4) 1 x * ob (PP 4) 1 x + ob (PP 4) 2 x * ob (PP 4) 2 x + ob (PP 4) 3 x * ob (PP 4) 3 x) = rd PD x
  simp only [obm,rd,cut];split_ifs
  --> h✝ : ‖x‖ < 3.55  ⊢ (long)
  · simp [YY,PD,ev,nsq];ring_nf;simp only [r3];ring
  --> h✝ : ¬‖x‖ < 3.55
  --> ⊢ 0 * (↑(YY 0) x * ↑(YY 0) x) + 0 * (↑(YY 0) x * ↑(YY 0) x) + 0 * (↑(YY 0) x * ↑(YY 0) x) + (0 * (↑(YY 1) x * ↑(YY 1) x) + 0 * (↑(YY 2) x * ↑(YY 2) x) + 0 * (↑(YY 3) x * ↑(YY 3) x)) + (0 * (↑(YY 1) x * ↑(YY 1) x) + 0 * (↑(YY 2) x * ↑(YY 2) x) + 0 * (↑(YY 3) x * ↑(YY 3) x)) = 0
  · simp
lemma exch:∑ a,∑ b,Co (fun y=>ch a y*ch b y) (fun y=>ch b y*ch a y)=∑ a∈range 5,∑ b∈range 5,3^(a/3+b/3)*KK (5*a+b) (a/3+b/3) := by
  rw [Finset.sum_range];simp only [Finset.sum_range]
  --> ⊢ … = ∑ x, ∑ i, 3 ^ (↑x / 3 + ↑i / 3) * KK (5 * ↑x + ↑i) (↑x / 3 + ↑i / 3)
  refine (HI.sum univ fun a=>HI.sum univ fun b=>hi ((chB a b).two (chB b a))).2.symm.trans ((HI.sum univ fun a:Fin 5=>HI.sum univ fun b:Fin 5=>(KKe (p:=PP a*PP b) (md (P3d _ _) (P3d _ _)) (a:=5*a.1+b.1) (fun i=>by rw [PPc,den,if_pos (by omega)];congr 1 <;> omega) (l:=a.1/3+b.1/3) (by omega)).mul (3^(a.1/3+b.1/3))).cg (fun ⟨x,y⟩=>?_) rfl).2
  --> x✝ : Space × Space;  x y : Space
  --> ⊢ ∑ i, ∑ i_1, 3 ^ (↑i / 3 + ↑i_1 / 3) * (rd (PP ↑i * PP ↑i_1) (x, y).1 * (rd (PP ↑i * PP ↑i_1) (x, y).2 / ‖(x, y).1 - (x, y).2‖) * dot (x, y).1 (x, y).2 ^ (↑i / 3 + ↑i_1 / 3)) = ∑ i, ∑ i_1, ch i (x, y).1 * ch i_1 (x, y).1 * (ch i_1 (x, y).2 * ch i (x, y).2 / ‖(x, y).1 - (x, y).2‖)
  by_cases hx:‖x‖<3.55
  swap;/-> hx : ¬‖x‖ < 3.55 -/ simp [ch,ob,rd,cut,hx]
  --> hx : ‖x‖ < 3.55
  by_cases hy:‖y‖<3.55
  swap;/-> hy : ¬‖y‖ < 3.55 -/ simp [ch,ob,rd,cut,hy]
  --> hy : ‖y‖ < 3.55
  have e:∑ a,ch a x*ch a y=∑ a:Fin 5,ev (PP a) ‖x‖*ev (PP a) ‖y‖*(√3^2*dot x y)^(a.1/3)/√kap^2 := by
    refine (s9 fun a m=>ob (PP a) m x*ob (PP a) m y).trans ?_
    --> ⊢ ob (PP 0) 0 x * ob (PP 0) 0 y + ob (PP 1) 0 x * ob (PP 1) 0 y + ob (PP 2) 0 x * ob (PP 2) 0 y + (ob (PP 3) 1 x * ob (PP 3) 1 y + ob (PP 3) 2 x * ob (PP 3) 2 y + ob (PP 3) 3 x * ob (PP 3) 3 y) + (ob (PP 4) 1 x * ob (PP 4) 1 y + ob (PP 4) 2 x * ob (PP 4) 2 y + ob (PP 4) 3 x * ob (PP 4) 3 y) = …
    simp only [ob,cut,hx,hy,if_true,YY];generalize √3=t;simp [Fin.sum_univ_five,dot];ring
  trans (∑ a,ch a x*ch a y)^2/‖x-y‖
  --> ⊢ … = (∑ a, ch a x * ch a y) ^ 2 / ‖x - y‖
  · rw [e,r3,Real.sq_sqrt kap0.le,sq,sum_mul_sum];simp only [sum_div,rd,cut,hx,hy,if_true,ev,Polynomial.eval_mul];congr! 2;/-> x✝¹ : Fin 5;  a✝¹ : x✝¹ ∈ univ;  x✝ : Fin 5;  a✝ : x✝ ∈ univ  ⊢ (long) -/ ring
  --> ⊢ (∑ a, ch a x * ch a y) ^ 2 / ‖x - y‖ = …
  · rw [sq,sum_mul_sum];simp only [sum_div];congr! 2;/-> x✝¹ : Fin 9;  a✝¹ : x✝¹ ∈ univ;  x✝ : Fin 9;  a✝ : x✝ ∈ univ  ⊢ ch x✝¹ x * ch x✝¹ y * (ch x✝ x * ch x✝ y) / ‖x - y‖ = ch x✝¹ x * ch x✝ x * (ch x✝ y * ch x✝¹ y / ‖x - y‖) -/ ring
lemma rfar (H:Facts) {x:Space} (h:3.55 ≤ ‖x‖):∫ y,rd PD y/‖x-y‖=9/‖x‖ := by
  have o:∫ x,rd PD x=9 := by simp only [←rho];rw [esum fun a=>(chB a a).1];/-> ⊢ ∑ i, ∫ (x : Space), ch i x * ch i x = 9 -/ simp [cho H]
  rw [pol (rdB _).1 (R:=3.55) (by norm_num) (fun x h=>if_neg h) (g:=fun r=>r^2*(ev PD r/kap)) (fun r p q=>by simp [rd,cut,nw p,q])] at o
  --> o : kap * ∫ (r : ℝ) in 0..3.55, r ^ 2 * (ev PD r / kap) = 9
  have n := newton (f:=fun r=>ev PD r/kap) (by fun_prop) (by norm_num) h (l:=0) (by simp)
  --> n : ∫ (y : Space), cut 3.55 (fun y => ev PD ‖y‖ / kap * dot x y ^ 0) y / ‖x - y‖ = kap * ∫ (q : ℝ) in 0..3.55, q ^ 2 * (ev PD q / kap * kl 0 ‖x‖ q)
  simp only [pow_zero,mul_one,kl,if_true,←mul_assoc,intervalIntegral.integral_mul_const,o] at n
  --> n : ∫ (y : Space), cut 3.55 (fun y => ev PD ‖y‖ / kap) y / ‖x - y‖ = 9 * (1 / ‖x‖)
  rw [rd,n];/-> ⊢ 9 * (1 / ‖x‖) = 9 / ‖x‖ -/ ring
def AT:ℝ := I0 0 1+I0 1 1+I0 2 1+3*(I0 3 3+I0 4 3)
lemma rzero:∫ y,rd PD y/‖0-y‖=AT := by
  rw [pol ((rdB PD).pot.choose_spec 0).1 (R:=3.55) (by norm_num) (fun x h=>by simp [rd,cut,h]) (g:=fun r=>kap⁻¹*(r^1*ev PD r)) (fun r p q=>by simp [rd,cut,nw p,q];field_simp),intervalIntegral.integral_const_mul,mul_inv_cancel_left₀ kap0.ne',←IR]
  --> ⊢ IR 3.55 1 PD = AT
  have e p:IR 3.55 1 (Polynomial.X^1*p)=IR 3.55 3 p := by unfold IR;congr 1;ext r;simp [ev];/-> r : ℝ  ⊢ r * (r ^ 2 * Polynomial.eval (r ^ 2) p) = r ^ 3 * Polynomial.eval (r ^ 2) p -/ ring
  simp only [PD,Polynomial.C_mul',IRa,IRm,e,AT,Is]
lemma attr (H:Facts) (A):∑ a,∫ y,Vn y*(ch a (y-nu A)*ch a (y-nu A))=18*AT+162*∑ B,1/‖nu A-nu B‖ := by
  rw [←esum fun a=>((chB a a).sh (nu A)).vn.1];simp only [←mul_sum,rho]
  --> ⊢ ∫ (x : Space), Vn x * rd PD (x - nu A) = 18 * AT + 162 * ∑ B, 1 / ‖nu A - nu B‖
  have e B:18*∫ y,rd PD (y-nu A)/‖nu B-y‖=(if A=B then 18*AT else 0)+162*(1/‖nu A-nu B‖) := by
    rw [←integral_add_right_eq_self _ (nu A)];simp only [add_sub_cancel_right,sub_add_eq_sub_sub_swap]
    --> ⊢ 18 * ∫ (x : Space), rd PD x / ‖nu B - nu A - x‖ ∂volume = …
    split_ifs with h
    --> h : A = B
    --> ⊢ 18 * ∫ (x : Space), rd PD x / ‖nu B - nu A - x‖ ∂volume = 18 * AT + 162 * (1 / ‖nu A - nu B‖)
    · rw [h,sub_self,rzero];/-> ⊢ 18 * AT = 18 * AT + 162 * (1 / ‖0‖) -/ simp
    --> h : ¬A = B  ⊢ 18 * ∫ (x : Space), rd PD x / ‖nu B - nu A - x‖ ∂volume = 0 + 162 * (1 / ‖nu A - nu B‖)
    · rw [rfar H (by linarith [nud (Ne.symm h)]),norm_sub_rev];/-> ⊢ 18 * (9 / ‖nu A - nu B‖) = 0 + 162 * (1 / ‖nu A - nu B‖) -/ ring
  rw [((rdB PD).sh (nu A)).vn.2];simp only [e];/-> ⊢ ∑ x, ((if A = x then 18 * AT else 0) + 162 * (1 / ‖nu A - nu x‖)) = 18 * AT + 162 * ∑ B, 1 / ‖nu A - nu B‖ -/ simp [sum_add_distrib,mul_sum]
lemma direct (H:Facts) (A B):∑ a,∑ b,Co (fun y=>ch a (y-nu A)*ch a (y-nu A)) (fun y=>ch b (y-nu B)*ch b (y-nu B))=(if A=B then KK 25 0 else 0)+81*(1/‖nu A-nu B‖) := by
  trans Co (fun y=>rd PD (y-nu A)) (fun y=>rd PD (y-nu B))
  --> ⊢ … = Co (fun y => rd PD (y - nu A)) fun y => rd PD (y - nu B)
  · refine ((HI.sum univ fun a=>HI.sum univ fun b=>hi (((chB a a).sh (nu A)).two ((chB b b).sh (nu B)))).cg (fun z=>?_) rfl).2.symm
    --> z : Space × Space
    --> ⊢ ∑ i, ∑ i_1, ch i (z.1 - nu A) * ch i (z.1 - nu A) * (ch i_1 (z.2 - nu B) * ch i_1 (z.2 - nu B) / ‖z.1 - z.2‖) = (fun y => rd PD (y - nu A)) z.1 * ((fun y => rd PD (y - nu B)) z.2 / ‖z.1 - z.2‖)
    simp only [←rho,sum_div,sum_mul_sum]
  --> ⊢ (Co (fun y => rd PD (y - nu A)) fun y => rd PD (y - nu B)) = …
  rw [Co2 (rdB _) (rdB _)];split_ifs with h
  --> h : A = B
  --> ⊢ ∫ (x : Space), rd PD x * ∫ (y : Space), rd PD y / ‖x - (nu B - nu A) - y‖ = KK 25 0 + 81 * (1 / ‖nu A - nu B‖)
  · have := (KKe PDd PDc (l:=0) (by simp)).2
    --> this : ∫ (x : Space × Space), (fun z => rd PD z.1 * (rd PD z.2 / ‖z.1 - z.2‖) * dot z.1 z.2 ^ 0) x ∂volume.prod volume = KK 25 0
    simp only [pow_zero,mul_one] at this
    --> this : ∫ (x : Space × Space), rd PD x.1 * (rd PD x.2 / ‖x.1 - x.2‖) ∂volume.prod volume = KK 25 0
    rw [←Co,Co1 (rdB _) (rdB _)] at this;/-> this : ∫ (x : Space), rd PD x * ∫ (y : Space), rd PD y / ‖x - y‖ = KK 25 0 -/ simpa [h] using this
  --> h : ¬A = B
  --> ⊢ ∫ (x : Space), rd PD x * ∫ (y : Space), rd PD y / ‖x - (nu B - nu A) - y‖ = 0 + 81 * (1 / ‖nu A - nu B‖)
  have d := nud (Ne.symm h)
  --> d : 7.1 ≤ ‖nu B - nu A‖
  trans 9*∫ x,rd PD x/‖(nu B-nu A)-x‖
  --> ⊢ … = 9 * ∫ (x : Space), rd PD x / ‖nu B - nu A - x‖
  · rw [←integral_const_mul];congr 1;ext x
    --> x : Space
    --> ⊢ rd PD x * ∫ (y : Space), rd PD y / ‖x - (nu B - nu A) - y‖ = 9 * (rd PD x / ‖nu B - nu A - x‖)
    by_cases z:‖x‖<3.55
    --> z : ‖x‖ < 3.55
    · rw [rfar H (by rw [norm_sub_rev];linarith [norm_sub_norm_le (nu B-nu A) x]),norm_sub_rev];/-> ⊢ rd PD x * (9 / ‖nu B - nu A - x‖) = 9 * (rd PD x / ‖nu B - nu A - x‖) -/ ring
    --> z : ¬‖x‖ < 3.55
    · simp [rd,cut,z]
  --> ⊢ 9 * ∫ (x : Space), rd PD x / ‖nu B - nu A - x‖ = 0 + 81 * (1 / ‖nu A - nu B‖)
  rw [rfar H (by linarith),norm_sub_rev];/-> ⊢ 9 * (9 / ‖nu A - nu B‖) = 0 + 81 * (1 / ‖nu A - nu B‖) -/ ring
lemma disj {A B} (h:A≠B) (a b y):ch a (y-nu A)*ch b (y-nu B)=0 := by
  unfold ch ob cut;/-> ⊢ ((if ‖y - nu A‖ < 3.55 then (fun x => (√kap)⁻¹ * (ev (PP (sh a)) ‖x‖ * ↑(YY (am a)) x)) (y - nu A) else 0) * if ‖y - nu B‖ < 3.55 then (fun x => (√kap)⁻¹ * (ev (PP (sh b)) ‖x‖ * ↑(YY (am b)) x)) (y - nu B) else 0) = 0 -/ split_ifs <;> first | (exfalso;linarith [away h y]) | simp
lemma bounds (H:Facts):LB ≤ quantity ∧ quantity ≤ UB := by
  let S := molecule 234 117 nuclei
  have K q (h:∀ ψ,S.IsState ψ→q ≤ S.energy ψ):q ≤ UB := by
    obtain ⟨e,he⟩:∃ e:Fin 234≃Fin 2×Fin 13×Fin 9,∀ i,(e i).1.1=i.1/117 := ⟨(finProdFinEquiv (m:=2) (n:=117)).symm.trans ((Equiv.refl _).prodCongr (finProdFinEquiv (m:=13) (n:=9)).symm),fun _=>rfl⟩
    obtain ⟨ψ,a,b,c,d,E⟩ := slater (fun i=>(e i).1) (fun i y=>ch (e i).2.2 (y-nu (e i).2.1)) (fun i=>(obs _ _).1.comp (by fun_prop)) (fun i=>(obc _ _).comp_homeomorph (Homeomorph.subRight _)) (fun i j s=>by
      --> i j : Fin 234;  s : (e i).1 = (e j).1
      --> ⊢ ∫ (y : Space), ch (e i).2.2 (y - nu (e i).2.1) * ch (e j).2.2 (y - nu (e j).2.1) = if i = j then 1 else 0
      simp only [←e.injective.eq_iff (a:=i),Prod.ext_iff,s,true_and]
      --> ⊢ … = if (e i).2.1 = (e j).2.1 ∧ (e i).2.2 = (e j).2.2 then 1 else 0
      by_cases z:(e i).2.1=(e j).2.1
      --> z : (e i).2.1 = (e j).2.1
      · rw [z,integral_sub_right_eq_self (fun y=>ch (e i).2.2 y*ch (e j).2.2 y),cho H];/-> ⊢ (if (e i).2.2 = (e j).2.2 then 1 else 0) = if (e j).2.1 = (e j).2.1 ∧ (e i).2.2 = (e j).2.2 then 1 else 0 -/ simp
      --> z : ¬(e i).2.1 = (e j).2.1
      · simp [disj z,z])
    --> ψ : CF 234 → ℝ;  a : ContDiff ℝ 1 ψ;  b : HasCompactSupport ψ
    --> c : ∀ (i j : Fin 234), i ≠ j → (e i).1 = (e j).1 → ∀ (x : Fin 234 → Space), ψ (x ∘ ⇑(Equiv.swap i j)) = -ψ x
    --> d : 0 < ∫ (x : CF 234), ψ x ^ 2
    refine (smoothen (up:=117) (fun f a b c d=>?_) a b (fun i j n s=>c i j n (Fin.ext (by rw [he,he];omega))) d).trans_eq (E.trans ?_)
    --> f : CF 234 → ℝ;  a : ContDiff ℝ (↑⊤) f;  b : HasCompactSupport f;  c : Pauli 117 f
    --> d : 0 < ∫ (x : CF 234), f x ^ 2  ⊢ q ≤ En f / ∫ (x : CF 234), f x ^ 2
    · obtain ⟨t,ht⟩:∃ t:ℝ,t^2=(∫ x,f x^2)⁻¹ := ⟨_,Real.sq_sqrt (inv_pos.2 d).le⟩
      refine (h (fun x=>t*f x) ⟨contDiff_const.mul a,b.mul_left,fun i j n s x=>by simp [c i j n s x],by simp only [mul_pow,integral_const_mul,ht,inv_mul_cancel₀ d.ne']⟩).trans_eq ?_
      --> ⊢ (S.energy fun x => t * f x) = En f / ∫ (x : CF 234), f x ^ 2
      rw [div_eq_inv_mul,←ht,En,←integral_const_mul]
      --> ⊢ (S.energy fun x => t * f x) = ∫ (a : Fin 234 → Space), t ^ 2 * (kinetic (fun x => 1) f a + (coulomb nuclei a + nuclearRepulsion nuclei) * f a ^ 2)
      refine integral_congr_ae (.of_forall fun x=>?_)
      --> x : Fin 234 → Space
      --> ⊢ (fun x => kinetic S.mass (fun x => t * f x) x + S.potential x * (fun x => t * f x) x ^ 2) x = (fun a => …) x
      simp only [S,molecule,kinetic,fderiv_const_mul (a.differentiable (by simp) x),ContinuousLinearMap.smul_apply,smul_eq_mul,mul_pow,mul_div_assoc,←mul_sum];/-> ⊢ t ^ 2 * ∑ i, ∑ i_1, (fderiv ℝ f x) (Pi.single i (EuclideanSpace.single i_1 1)) ^ 2 / (2 * 1) + (coulomb nuclei x + nuclearRepulsion nuclei) * (t ^ 2 * f x ^ 2) = t ^ 2 * (∑ x_1, ∑ x_2, (fderiv ℝ f x) (Pi.single x_1 (EuclideanSpace.single x_2 1)) ^ 2 / (2 * 1) + (coulomb nuclei x + nuclearRepulsion nuclei) * f x ^ 2) -/ ring
    have T A a:∫ y,gr (fun y=>ch a (y-nu A)) y=∫ y,gr (ch a) y := by
      rw [←integral_sub_right_eq_self (gr (ch a)) (nu A)];/-> ⊢ ∫ (y : Space), gr (fun y => ch a (y - nu A)) y = ∫ (x : Space), gr (ch a) (x - nu A) ∂volume -/ simp only [gr,fderiv_comp_sub]
    have X A B a b:Co (fun y=>ch a (y-nu A)*ch b (y-nu B)) (fun y=>ch b (y-nu B)*ch a (y-nu A))=if A=B then Co (fun y=>ch a y*ch b y) (fun y=>ch b y*ch a y) else 0 := by
      split_ifs with z
      --> z : A = B
      --> ⊢ (Co (fun y => ch a (y - nu A) * ch b (y - nu B)) fun y => ch b (y - nu B) * ch a (y - nu A)) = Co (fun y => ch a y * ch b y) fun y => ch b y * ch a y
      · rw [z,Co2 (chB a b) (chB b a),Co1 (chB a b) (chB b a)];/-> ⊢ ∫ (x : Space), ch a x * ch b x * ∫ (y : Space), ch b y * ch a y / ‖x - (nu B - nu B) - y‖ = ∫ (x : Space), ch a x * ch b x * ∫ (y : Space), ch b y * ch a y / ‖x - y‖ -/ simp
      --> z : ¬A = B
      --> ⊢ (Co (fun y => ch a (y - nu A) * ch b (y - nu B)) fun y => ch b (y - nu B) * ch a (y - nu A)) = 0
      · simp [disj z,Co]
    have C (f:Fin 9→Fin 13→ℝ):∑ a,∑ B,f a B=∑ B,∑ a,f a B := sum_comm
    have t:∑ a,∫ y,gr (ch a) y=_ := s9 fun a m=>∫ y,gr (ob (PP a) m) y
    --> t : ∑ a, ∫ (y : Space), gr (ch a) y = (((∫ (y : Space), gr (ob (PP 0) 0) y) + ∫ (y : Space), gr (ob (PP 1) 0) y) + ∫ (y : Space), gr (ob (PP 2) 0) y) + (((∫ (y : Space), gr (ob (PP 3) 1) y) + ∫ (y : Space), gr (ob (PP 3) 2) y) + ∫ (y : Space), gr (ob (PP 3) 3) y) + (((∫ (y : Space), gr (ob (PP 4) 1) y) + ∫ (y : Space), gr (ob (PP 4) 2) y) + ∫ (y : Space), gr (ob (PP 4) 3) y)
    --> ⊢ (long)
    simp only [←e.symm.sum_comp,Equiv.apply_symm_apply]
    simp only [Fintype.sum_prod_type,Fin.sum_univ_two,T,X,attr H,if_true,zero_ne_one,one_ne_zero,if_false,sub_zero,sum_add_distrib,sum_sub_distrib,C,direct H,sum_ite_irrel,sum_const_zero,exch,t,kins,kinp,sum_ite_eq,mem_univ,←mul_sum,←NR.eq_1]
    simp [UB,AT,sum_range_succ];ring
  have ne:(S.energy '' {ψ|S.IsState ψ}).Nonempty := by
    by_contra z;/-> z : ¬(S.energy '' {ψ | S.IsState ψ}).Nonempty  ⊢ False -/ linarith [K (UB+1) fun ψ h=>(z ⟨_,ψ,h,rfl⟩).elim]
  have l:LB∈lowerBounds (S.energy '' {ψ|S.IsState ψ}) := by rintro _ ⟨ψ,h,rfl⟩;/-> ψ : (Fin 234 → Space) → ℝ;  h : ψ ∈ {ψ | S.IsState ψ}  ⊢ LB ≤ S.energy ψ -/ exact lower H h
  exact ⟨le_csInf ne l,K _ fun ψ h=>csInf_le ⟨_,l⟩ ⟨ψ,h,rfl⟩⟩
end
theorem main : Facts → Claim (-7181.435) ∧ ¬Claim (-6844.0595) :=
  fun H => ⟨le_trans H.2.2.2.2.2.2.1 (bounds H).1, not_le.2 ((bounds H).2.trans_lt H.2.2.2.2.2.2.2.2.1)⟩
end
```
